# HeN⁺: ³Σ⁺: bounds proved in Lean

## Problem

I want rigorous lower and upper bounds on the lowest energy, in hartree, of HeN⁺ with its nuclei 2.874 bohr apart, among states with the symmetry ³Σ⁺ (total spin 1, orbital angular momentum 0 about the axis, even under reflection in a plane that contains the axis). The Hamiltonian is the nonrelativistic Coulomb one, with fixed point nuclei, and the energy includes their repulsion. The Lean file below gives their positions in bohr.

## Result

The exact value is between -61.046973 and -56.226672. The bounds differ by 7.9% of the size of the lower one.

## The claim in Lean 4

```lean
import Mathlib

open MeasureTheory

abbrev Space := EuclideanSpace ℝ (Fin 3)

/-- `N` quantum particles: their masses, their potential energy, and a condition on their wave function. -/
structure Particles (N : ℕ) where
  mass : Fin N → ℝ
  potential : (Fin N → Space) → ℝ
  Allowed : ((Fin N → Space) → ℝ) → Prop

def Particles.IsState {N : ℕ} (S : Particles N) (ψ : (Fin N → Space) → ℝ) : Prop :=
  ContDiff ℝ (⊤ : ℕ∞) ψ ∧ HasCompactSupport ψ ∧ S.Allowed ψ ∧ ∫ x, ψ x ^ 2 = 1

noncomputable def kinetic {N : ℕ} (mass : Fin N → ℝ) (ψ : (Fin N → Space) → ℝ)
    (x : Fin N → Space) : ℝ :=
  ∑ i, ∑ k, fderiv ℝ ψ x (Pi.single i (EuclideanSpace.single k 1)) ^ 2 / (2 * mass i)

noncomputable def Particles.energy {N : ℕ} (S : Particles N) (ψ : (Fin N → Space) → ℝ) : ℝ :=
  ∫ x, (kinetic S.mass ψ x + S.potential x * ψ x ^ 2)

noncomputable def Particles.groundEnergy {N : ℕ} (S : Particles N) : ℝ :=
  sInf (S.energy '' {ψ | S.IsState ψ})

/-- The Pauli principle for electrons, of which the first `up` have spin up and the rest spin down. -/
def Pauli {N : ℕ} (up : ℕ) (ψ : (Fin N → Space) → ℝ) : Prop :=
  ∀ i j : Fin N, i ≠ j → (i.val < up ↔ j.val < up) → ∀ x, ψ (x ∘ Equiv.swap i j) = -ψ x

/-- The Coulomb energy of electrons at `x`, among nuclei given as (charge, position). -/
noncomputable def coulomb {N : ℕ} (nuclei : List (ℝ × Space)) (x : Fin N → Space) : ℝ :=
  ∑ i, ((∑ j ∈ Finset.Iio i, 1 / ‖x i - x j‖) - (nuclei.map fun n => n.1 / ‖x i - n.2‖).sum)

/-- The Coulomb repulsion of the nuclei, with each pair counted once. -/
noncomputable def nuclearRepulsion : List (ℝ × Space) → ℝ
  | [] => 0
  | n :: rest => (rest.map fun m => n.1 * m.1 / ‖n.2 - m.2‖).sum + nuclearRepulsion rest

/-- `N` electrons, `up` of them with spin up, among fixed nuclei. -/
noncomputable def molecule (N up : ℕ) (nuclei : List (ℝ × Space)) : Particles N where
  mass _ := 1
  potential x := coulomb nuclei x + nuclearRepulsion nuclei
  Allowed := Pauli up

/-- The same particles, with a further condition on their wave function. -/
def Particles.restrict {N : ℕ} (S : Particles N) (P : ((Fin N → Space) → ℝ) → Prop) : Particles N :=
  { S with Allowed := fun ψ => S.Allowed ψ ∧ P ψ }

/-- The same particles, with `V` added to their potential energy. -/
def Particles.perturb {N : ℕ} (S : Particles N) (V : (Fin N → Space) → ℝ) : Particles N :=
  { S with potential := fun x => S.potential x + V x }

/-- The energy levels, by the min-max principle. They are counted from 0, with multiplicity. -/
noncomputable def Particles.level {N : ℕ} (S : Particles N) (k : ℕ) : ℝ :=
  sInf {E | ∃ ψ : Fin (k + 1) → (Fin N → Space) → ℝ, ∀ c : Fin (k + 1) → ℝ, ∑ a, c a ^ 2 = 1 →
    S.IsState (∑ a, c a • ψ a) ∧ S.energy (∑ a, c a • ψ a) ≤ E}

noncomputable def mean {N : ℕ} (f ψ : (Fin N → Space) → ℝ) : ℝ :=
  ∫ x, f x * ψ x ^ 2

/-- The value of `A` in the ground state, or its least value if there are several: the lower limit of
`A ψ` as the energy of `ψ` tends to the lowest. -/
noncomputable def Particles.groundValue {N : ℕ} (S : Particles N) (A : ((Fin N → Space) → ℝ) → ℝ) : ℝ :=
  sSup {a | ∃ ε > 0, ∀ ψ, S.IsState ψ → S.energy ψ ≤ S.groundEnergy + ε → a ≤ A ψ}

/-- Fock's condition that the spin can't be raised. With `Pauli up`, it makes the total spin exactly `up - N / 2`. -/
def PureSpin {N : ℕ} (up : ℕ) (ψ : (Fin N → Space) → ℝ) : Prop :=
  ∀ j : Fin N, up ≤ j.val → ∀ x, ψ x = ∑ i : Fin N with i.val < up, ψ (x ∘ Equiv.swap i j)

/-- Applying `g` to all the positions at once multiplies `ψ` by `s`. -/
def HasSign {N : ℕ} (g : Space → Space) (s : ℝ) (ψ : (Fin N → Space) → ℝ) : Prop :=
  ∀ x, ψ (g ∘ x) = s * ψ x

noncomputable def rotateAboutZ (θ : ℝ) (r : Space) : Space :=
  !₂[Real.cos θ * r 0 - Real.sin θ * r 1, Real.sin θ * r 0 + Real.cos θ * r 1, r 2]

/-- `ψ` combines only the total orbital angular momenta `m` and `-m` about the z axis. -/
def HasAxialMomentum {N : ℕ} (m : ℕ) (ψ : (Fin N → Space) → ℝ) : Prop :=
  ∀ θ x, ψ (rotateAboutZ θ ∘ x) + ψ (rotateAboutZ (-θ) ∘ x) = 2 * Real.cos (m * θ) * ψ x

noncomputable def nuclei : List (ℝ × Space) :=
  [(7, !₂[0, 0, -0.639]), (2, !₂[0, 0, 2.235])]

noncomputable def states : Particles 8 :=
  (molecule 8 5 nuclei).restrict fun ψ =>
    PureSpin 5 ψ ∧
    HasAxialMomentum 0 ψ ∧
    HasSign (fun r => !₂[r 0, -r 1, r 2]) 1 ψ

noncomputable def quantity : ℝ :=
  states.groundEnergy

def Claim (bound : ℝ) : Prop :=
  bound ≤ quantity
```

## Numerical facts

These assertions were checked in ball arithmetic. The proof assumes them, as the proposition `Facts` about exact real numbers, with their definitions in the namespace `Numerics`. A body of `...` stands for an array in the certificate.

```python
bits=88
def cc(i:Nat,j:Nat)->Real: ...
def ca(i:Nat)->Real: ...
def dlt(i:Nat)->Real: ...
def wc(i:Nat,j:Nat)->Real: ...
def wa(i:Nat,j:Nat)->Real: ...
def nw(i:Nat)->Nat: ...
def fc0(i:Nat)->Real: ...
def fa(i:Nat)->Real: ...
def Em(i:Nat,j:Nat)->Real: ...
def Xm(i:Nat,j:Nat)->Real: ...
def Fm(i:Nat,j:Nat)->Real: ...
def dv(i:Nat)->Real: ...
def par(i:Nat)->Real: ...
def rho(i:Nat)->Real: ...
def nb()->Nat: ...
def nk()->Nat: ...
def kw(i:Nat)->Real: ...
def ku(i:Nat)->Real: ...
def np(i:Nat)->Nat: ...
def pc(i:Nat,j:Nat)->Real: ...
def pa(i:Nat,j:Nat)->Real: ...
def nq(i:Nat,j:Nat)->Nat: ...
def qc(i:Nat,j:Nat,k:Nat)->Real: ...
def qa(i:Nat,j:Nat,k:Nat)->Real: ...
def C0(i:Nat,j:Nat)->Real: ...
def ec(i:Nat)->Real: ...
def ea(i:Nat)->Real: ...
def nc(i:Nat)->Real: ...
def na(i:Nat)->Real: ...
def ba(i:Nat)->Real: ...
def bp(i:Nat,j:Nat)->Real: ...
def ua(i:Nat)->Real: ...
def uz(i:Nat)->Real: ...
def ut(i:Nat)->Nat: ...
def mesh(i:Nat,j:Nat)->Real: ...
def Lo()->Real: ...
def ne()->Nat: ...
def nn()->Nat: ...
def rr(k:Nat,i:Nat)->Real:return 0.00000001*exp(24*real(i)/k)
def low(r0:Real,r1:Real,m:Nat,c:Real,a:Real)->Real:
 h=a*(r1**2-r0**2)
 return exp(-a*r0**2)*(c*(1-m*h)-abs(c)*h**2)
def low2(x:Real,y:Real,m:Nat,c:Real,a:Real)->Real:
 h=a*y
 return exp(-a*x)*(c*(1-m*h)-abs(c)*h**2)
def tail(r:Real,c:Real,a:Real)->Real:return c if a==0 else min(c,0)*exp(-a*r**2)
def vol(a:Real)->Real:
 x=pi/a
 return x*sqrt(x)
def ov(a:Real,b:Real,x:Real)->Real:return vol(a+b)*exp(-(a*b/(a+b))*x)
def o3(a:Real,b:Real,c:Real,x:Real,y:Real,z:Real)->Real:return vol(a+b+c)*exp(-(a*b*x+c*(a*y+b*z))/(a+b+c))
def pos(i:Nat,d:Nat)->Real:return ((-0.639 if i==0 else 2.235) if d==2 else 0) if i<2 else bp(i,d)
@table(nb(),nb())
def ds(i:Nat,j:Nat)->Real:return sum(((pos(i,d)-pos(j,d))**2) for d in range(3))
assert all(0<ba(i) for i in range(nb())) and all(0<fa(i) for i in range(5)) and all(0<=wa(k,j) for k in range(2) for j in range(nw(k))) and 6<=nb() and all(0<par(i) for i in range(5)) and all(0<=dlt(i) for i in range(2)) and all(0<=ca(i) for i in range(41)) and all(0<=ea(i) for i in range(ne())) and all(0<=na(i) for i in range(nn()))
assert all(0<kw(k) and 0<ku(k) and all(0<=pa(k,i) for i in range(np(k))) and all(0<qa(k,l,i) for l in range(2) for i in range(nq(k,l))) and (nq(k,1)==0 or all(pa(k,i)==0 for i in range(np(k)))) for k in range(nk()))
def chk1953(r0:Real,r1:Real,m:Nat)->Real:
 x=r0**2
 y=r1**2-x
 return (low2(x,y,m,0.000000001,0)+sum((low2(x,y,m,-2*kw(k)*vol(2*ku(k)),ku(k)/2)) for k in range(nk())))+(min(1.0/r0,1.0/r1)+0.0/r1**2)
assert 0<=1.0+0.0/rr(1000000,0) and all(0<=(low(0,rr(1000000,0),m,0.000000001,0)+sum((low(0,rr(1000000,0),m,-2*kw(k)*vol(2*ku(k)),ku(k)/2)) for k in range(nk())))+(1.0/rr(1000000,0)+0.0/rr(1000000,0)**2) for m in range(2)) and all(chk1953(rr(1000000,t),rr(1000000,t+1),m)>=0 for t in range(1000000) for m in range(2)) and 0<=(tail(rr(1000000,1000000),0.000000001,0)+sum((tail(rr(1000000,1000000),-2*kw(k)*vol(2*ku(k)),ku(k)/2)) for k in range(nk())))+min(1.0/rr(1000000,1000000),0)
def chk2563(r0:Real,r1:Real,m:Nat)->Real:
 x=r0**2
 y=r1**2-x
 return (low2(x,y,m,1,0)+sum((low2(x,y,m,pc(0,i),pa(0,i))) for i in range(np(0))))+(min(0.0/r0,0.0/r1)+0.0/r1**2)
assert 0<=0.0+0.0/rr(30000,0) and all(0<=(low(0,rr(30000,0),m,1,0)+sum((low(0,rr(30000,0),m,pc(0,i),pa(0,i))) for i in range(np(0))))+(0.0/rr(30000,0)+0.0/rr(30000,0)**2) for m in range(2)) and all(chk2563(rr(30000,t),rr(30000,t+1),m)>=0 for t in range(30000) for m in range(2)) and 0<=(tail(rr(30000,30000),1,0)+sum((tail(rr(30000,30000),pc(0,i),pa(0,i))) for i in range(np(0))))+min(0.0/rr(30000,30000),0)
# Left out here: 85 repetitive lines, which define chk3076, chk3592, chk4105, chk4621, chk5134, chk5650, chk6163, chk6679, chk7192, chk7708, chk8221, chk8737 and more.

@table(nk(),8,8)
def hc(k:Nat,i:Nat,j:Nat)->Real:return kw(k)*(pc(k,i)*pc(k,j))*vol(pa(k,i)+pa(k,j)+2*ku(k))
@table(nk(),8,8)
def ha(k:Nat,i:Nat,j:Nat)->Real:return (pa(k,i)+pa(k,j))*(2*ku(k))/(pa(k,i)+pa(k,j)+2*ku(k))
@table(nk(),2,8,8)
def vc(k:Nat,l:Nat,i:Nat,j:Nat)->Real:return kw(k)*(pc(k,i)*qc(k,l,j))*vol(pa(k,i)+qa(k,l,j)+ku(k))
@table(nk(),2,8,8)
def va(k:Nat,l:Nat,i:Nat,j:Nat)->Real:return (pa(k,i)+qa(k,l,j))*ku(k)/(pa(k,i)+qa(k,l,j)+ku(k))
def chk12204(r0:Real,r1:Real,m:Nat)->Real:
 x=r0**2
 y=r1**2-x
 return (sum((low2(x,y,m,wc(0,j),wa(0,j))) for j in range(nw(0)))+sum((sum((sum((low2(x,y,m,2*vc(k,0,i,j),va(k,0,i,j))) for j in range(nq(k,0)))) for i in range(np(k)))) for k in range(nk()))+low2(x,y,m,-rho(0),0)+sum((sum((sum((low2(x,y,m,-hc(k,i,j),ha(k,i,j))) for j in range(np(k)))) for i in range(np(k)))) for k in range(nk())))+(min((-7.0)/r0,(-7.0)/r1)+0.000002/r1**2)
assert 0<=(-7.0)+0.000002/rr(300000,0) and all(0<=(sum((low(0,rr(300000,0),m,wc(0,j),wa(0,j))) for j in range(nw(0)))+sum((sum((sum((low(0,rr(300000,0),m,2*vc(k,0,i,j),va(k,0,i,j))) for j in range(nq(k,0)))) for i in range(np(k)))) for k in range(nk()))+low(0,rr(300000,0),m,-rho(0),0)+sum((sum((sum((low(0,rr(300000,0),m,-hc(k,i,j),ha(k,i,j))) for j in range(np(k)))) for i in range(np(k)))) for k in range(nk())))+((-7.0)/rr(300000,0)+0.000002/rr(300000,0)**2) for m in range(2)) and all(chk12204(rr(300000,t),rr(300000,t+1),m)>=0 for t in range(300000) for m in range(2)) and 0<=(sum((tail(rr(300000,300000),wc(0,j),wa(0,j))) for j in range(nw(0)))+sum((sum((sum((tail(rr(300000,300000),2*vc(k,0,i,j),va(k,0,i,j))) for j in range(nq(k,0)))) for i in range(np(k)))) for k in range(nk()))+tail(rr(300000,300000),-rho(0),0)+sum((sum((sum((tail(rr(300000,300000),-hc(k,i,j),ha(k,i,j))) for j in range(np(k)))) for i in range(np(k)))) for k in range(nk())))+min((-7.0)/rr(300000,300000),0)
def chk13254(r0:Real,r1:Real,m:Nat)->Real:
 x=r0**2
 y=r1**2-x
 return (sum((low2(x,y,m,cc(0,j),ca(j))) for j in range(41))+sum((low2(x,y,m,-wc(0,j),wa(0,j))) for j in range(nw(0))))+(min(0.0/r0,0.0/r1)+dlt(0)/r1**2)
assert 0<=0.0+dlt(0)/rr(100000,0) and all(0<=(sum((low(0,rr(100000,0),m,cc(0,j),ca(j))) for j in range(41))+sum((low(0,rr(100000,0),m,-wc(0,j),wa(0,j))) for j in range(nw(0))))+(0.0/rr(100000,0)+dlt(0)/rr(100000,0)**2) for m in range(2)) and all(chk13254(rr(100000,t),rr(100000,t+1),m)>=0 for t in range(100000) for m in range(2)) and 0<=(sum((tail(rr(100000,100000),cc(0,j),ca(j))) for j in range(41))+sum((tail(rr(100000,100000),-wc(0,j),wa(0,j))) for j in range(nw(0))))+min(0.0/rr(100000,100000),0)
# Left out here: 10 repetitive lines, which define chk13852, chk14588.

def chk15186(r0:Real,r1:Real,m:Nat)->Real:
 x=r0**2
 y=r1**2-x
 return sum((low2(x,y,m,ec(j),ea(j))) for j in range(ne()))+(min((-1.0)/r0,(-1.0)/r1)+0.000002/r1**2)
assert 0<=(-1.0)+0.000002/rr(1000000,0) and all(0<=sum((low(0,rr(1000000,0),m,ec(j),ea(j))) for j in range(ne()))+((-1.0)/rr(1000000,0)+0.000002/rr(1000000,0)**2) for m in range(2)) and all(chk15186(rr(1000000,t),rr(1000000,t+1),m)>=0 for t in range(1000000) for m in range(2)) and 0<=sum((tail(rr(1000000,1000000),ec(j),ea(j))) for j in range(ne()))+min((-1.0)/rr(1000000,1000000),0)
def chk15665(r0:Real,r1:Real,m:Nat)->Real:
 x=r0**2
 y=r1**2-x
 return (low2(x,y,m,0.000000001,0)+sum((low2(x,y,m,-nc(j),na(j))) for j in range(nn())))+(min(1.0/r0,1.0/r1)+0.0/r1**2)
assert 0<=1.0+0.0/rr(2000000,0) and all(0<=(low(0,rr(2000000,0),m,0.000000001,0)+sum((low(0,rr(2000000,0),m,-nc(j),na(j))) for j in range(nn())))+(1.0/rr(2000000,0)+0.0/rr(2000000,0)**2) for m in range(2)) and all(chk15665(rr(2000000,t),rr(2000000,t+1),m)>=0 for t in range(2000000) for m in range(2)) and 0<=(tail(rr(2000000,2000000),0.000000001,0)+sum((tail(rr(2000000,2000000),-nc(j),na(j))) for j in range(nn())))+min(1.0/rr(2000000,2000000),0)
fn=sum((fc0(i)*sum((fc0(j)*vol(fa(i)+fa(j))) for j in range(5))) for i in range(5))
@table(5)
def fc(i:Nat)->Real:return fc0(i)/sqrt(fn)
def gA(a:Real,i:Nat,j:Nat)->Real:
 u=a*ba(j)/(a+ba(j))
 return 0.499984*(ov(a,ba(j),ds(i,j))*(u*(6-4*u*ds(i,j))))-sum((sum((wc(k,l)*o3(a,ba(j),wa(k,l),ds(i,j),ds(i,k),ds(j,k))) for l in range(nw(k)))) for k in range(2))
def lap(a:Real,b:Real,c:Real,x:Real,y:Real,z:Real)->Real:return o3(a,b,c,x,y,z)*(4*b**2*((a*x+c*z)/(a+b+c)-(a*b*x+c*(a*y+b*z))/(a+b+c)**2+3/(2*(a+b+c)))-6*b)
def TW(i:Nat,j:Nat)->Real:return sum((sum((wc(k,l)*lap(ba(i),ba(j),wa(k,l),ds(i,j),ds(i,k),ds(j,k))) for l in range(nw(k)))) for k in range(2))
def o4(a:Real,x:Real)->Real:return vol(a)*exp(-x/a)
def AA0o(i:Nat,j:Nat)->Real:
 u=ba(i)*ba(j)/(ba(i)+ba(j))
 return 0.499984**2*(ov(ba(i),ba(j),ds(i,j))*(u**2*(60-80*(u*ds(i,j))+16*(u*ds(i,j))**2)))+0.499984*(TW(i,j)+TW(j,i))+sum((sum((wc(k,l)*sum((sum((wc(m,t)*o4(ba(i)+ba(j)+wa(k,l)+wa(m,t),ba(i)*ba(j)*ds(i,j)+wa(k,l)*(ba(i)*ds(i,k)+ba(j)*ds(j,k))+wa(m,t)*(ba(i)*ds(i,m)+ba(j)*ds(j,m)+wa(k,l)*ds(k,m)))) for t in range(nw(m)))) for m in range(2))) for l in range(nw(k)))) for k in range(2))
def AA0(i:Nat,j:Nat)->Real:
 u=ba(i)*ba(j)/(ba(i)+ba(j))
 return 0.499984**2*(ov(ba(i),ba(j),ds(i,j))*(u**2*(60-80*(u*ds(i,j))+16*(u*ds(i,j))**2)))+0.499984*(TW(i,j)+TW(j,i))+sum((sum((wc(k,l)*sum((sum((2*(wc(m,t)*o4(ba(i)+ba(j)+wa(k,l)+wa(m,t),ba(i)*ba(j)*ds(i,j)+wa(k,l)*(ba(i)*ds(i,k)+ba(j)*ds(j,k))+wa(m,t)*(ba(i)*ds(i,m)+ba(j)*ds(j,m)+wa(k,l)*ds(k,m)))) if t<l else wc(m,t)*o4(ba(i)+ba(j)+wa(k,l)+wa(m,t),ba(i)*ba(j)*ds(i,j)+wa(k,l)*(ba(i)*ds(i,k)+ba(j)*ds(j,k))+wa(m,t)*(ba(i)*ds(i,m)+ba(j)*ds(j,m)+wa(k,l)*ds(k,m))) if t==l else 0) for t in range(nw(m)))) for m in range(2))) for l in range(nw(k)))) for k in range(2))
def gv(a:Real,I:Nat,J:Nat)->Real:return ov(a,ba(J),ds(I,J)) if J<nb() else gA(a,I,J-nb()) if J<nb()+nb() else sum((fc(l)*ov(a,fa(l),ds(I,0))) for l in range(5)) if J==nb()+nb() else sum((sum((sum((hc(k,i,j)*sum((fc(l)*ov(a,ha(k,i,j)+fa(l),ds(I,0))) for l in range(5))) for j in range(np(k)))) for i in range(np(k)))) for k in range(nk()))
M=nb()+nb()+2
@table(M,M)
def G0(I:Nat,J:Nat)->Real:return 0 if I<J else gv(ba(J),J,I) if J<nb() else AA0(I-nb(),J-nb()) if I<nb()+nb() else sum((fc(l)*gv(fa(l),0,J)) for l in range(5)) if I==nb()+nb() else sum((sum((sum((hc(k,i,j)*sum((fc(l)*gv(ha(k,i,j)+fa(l),0,J)) for l in range(5))) for j in range(np(k)))) for i in range(np(k)))) for k in range(nk()))
def de(i:Nat,j:Nat)->Real:return 1 if i==j else 0
@table(M,M)
def V(i:Nat,j:Nat)->Real:return (Em(i,j) if j<nb() else 0) if i<nb() else (Xm(i-nb(),j-nb()) if nb()<=j and j<nb()+nb() else 0) if i<nb()+nb() else de(i,j)
@table(M,M)
def G1h(i:Nat,l:Nat)->Real:return sum((V(i,k)*G0(max(k,l),min(k,l))) for k in range(M))
@table(M,M)
def G1(i:Nat,j:Nat)->Real:return sum((V(j,l)*G1h(i,l)) for l in range(M))
@table(M,M)
def G2h(i:Nat,l:Nat)->Real:return sum((Fm(i,k)*G1(k,l)) for k in range(M))
@table(M,M)
def G2(i:Nat,j:Nat)->Real:return sum((Fm(j,l)*G2h(i,l)) for l in range(M))
@table(nb(),nb())
def Qh(i:Nat,l:Nat)->Real:return sum((Xm(i,k)*G0(nb()+l,k)) for k in range(nb()))
@table(nb(),nb())
def Q(i:Nat,j:Nat)->Real:return sum((Xm(j,l)*Qh(i,l)) for l in range(nb()))
def k3o(a:Real,b:Real,u:Real,x:Real,y:Real,z:Real,k:Nat)->Real:
 e=a*u/(a+u)
 f=b*u/(b+u)
 return vol(a+u)*vol(b+u)*sum((sum((pc(k,i)*pc(k,j)*o3(e,f,pa(k,i)+pa(k,j),x,y,z)) for j in range(np(k)))) for i in range(np(k)))
def k3(a:Real,b:Real,u:Real,x:Real,y:Real,z:Real,k:Nat)->Real:
 e=a*u/(a+u)
 f=b*u/(b+u)
 return vol(a+u)*vol(b+u)*sum((sum((2*(pc(k,i)*pc(k,j)*o3(e,f,pa(k,i)+pa(k,j),x,y,z)) if j<i else pc(k,i)*pc(k,j)*o3(e,f,pa(k,i)+pa(k,j),x,y,z) if j==i else 0) for j in range(np(k)))) for i in range(np(k)))
def k2(a:Real,b:Real,e:Real,f:Real,i:Nat,j:Nat)->Real:
 x=a/(a+e)
 y=b/(b+f)
 return exp(-(a*e/(a+e))*ds(i,0))*exp(-(b*f/(b+f))*ds(j,0))*sum((kw(k)*k3(a+e,b+f,ku(k),x*y*ds(i,j)+(x**2-x*y)*ds(i,0)+(y**2-x*y)*ds(j,0),x**2*ds(i,0),y**2*ds(j,0),k)) for k in range(nk()))
def k1(a:Real,b:Real,i:Nat,j:Nat)->Real:return sum((fc(l)*sum((fc(m)*k2(a,b,fa(l),fa(m),i,j)) for m in range(5))) for l in range(5))
@table(nb(),nb())
def K0(i:Nat,j:Nat)->Real:return 0 if i<j else k1(ba(i),ba(j),i,j)
@table(nb(),nb())
def Keh(i:Nat,l:Nat)->Real:return sum((Em(i,k)*K0(max(k,l),min(k,l))) for k in range(nb()))
@table(nb(),nb())
def Ke(i:Nat,j:Nat)->Real:return sum((Em(j,l)*Keh(i,l)) for l in range(nb()))
tr=G1(nb()+nb()+1,nb()+nb())
sg=tr-sum((fc(i)*sum((fc(j)*k1(fa(i),fa(j),0,0)) for j in range(5))) for i in range(5))
ka=2*par(0)*(1+1/par(1))*(tr-sum((Ke(i,i)) for i in range(nb())))
def mk(i:Nat)->Real:return 0 if i<6 else 1
def Lm(i:Nat,j:Nat)->Real:return de(i,j)-Q(i,j)*mk(j)
def M1(i:Nat,j:Nat)->Real:return de(i,j)*(2*mk(i))-mk(i)*Q(i,j)*mk(j)-sum((Lm(k,i)*Lm(k,j)) for k in range(6))
def M0(i:Nat,j:Nat)->Real:return de(i,j)*ka-2*par(0)*(1+par(1))*Ke(i,j)
def MM(i:Nat,j:Nat)->Real:return (M0(i,j) if j<nb() else 0) if i<nb() else (M1(i-nb(),j-nb()) if nb()<=j and j<nb()+nb() else 0) if i<nb()+nb() else de(nb()+nb(),j)*(par(0)**2*sg*(2/par(2)) if i==nb()+nb() else 2*par(0))
cst=sum((kw(k)*sum((sum((qc(k,l,i)*sum((sum((qc(k,m,j)*ov(qa(k,l,i),qa(k,m,j),ds(l,m))) for j in range(nq(k,m)))) for m in range(2))) for i in range(nq(k,l)))) for l in range(2))) for k in range(nk()))
assert 0<fn and psd(nb(),lambda i,j:de(i,j)-G1(i,j)) and psd(M,lambda i,j:de(i,j)-G2(i,j)) and psd(6,lambda i,j:-Q(i,j)-de(i,j)) and psd(M,lambda i,j:MM(i,j)+sum((dv(k)*(Fm(k,i)*Fm(k,j))) for k in range(M)))
assert -61.046972<=show(14/2.874-cst+8*(rho(0)-ka)-par(0)**2*sg*(2+par(2)+4/par(2))-(5*par(3)+sum((max(dv(k)-par(3),0)) for k in range(M)))-(3*par(4)+sum((max(dv(k)-par(4),0)) for k in range(M))))
def II(a:Real,b:Real,c:Real,p0:Real,p1:Real,p2:Real,q0:Real,q1:Real,q2:Real)->Real:
 x=b/a
 v=1/(2*a)
 return sqrt(pi/a)*exp(b*x-c)*(p0*q0+(p0*q1+p1*q0)*x+(p0*q2+p1*q1+p2*q0)*(x**2+v)+(p1*q2+p2*q1)*(x**3+3*x*v)+p2*q2*(x**4+6*x**2*v+3*v**2))
def be(i:Nat,d:Nat)->Real:return 1 if ut(i)==d+1 and d<2 else 0
def uc(i:Nat,d:Nat)->Real:return uz(i) if d==2 else 0
@table(39,39,3)
def PB(i:Nat,j:Nat,d:Nat)->Real:return ua(i)*uc(i,d)+ua(j)*uc(j,d)
@table(39,39,3)
def PC(i:Nat,j:Nat,d:Nat)->Real:return ua(i)*uc(i,d)**2+ua(j)*uc(j,d)**2
@table(39,39,3)
def P0(i:Nat,j:Nat,d:Nat)->Real:return (1-be(i,d))*(1-be(j,d))
@table(39,39,3)
def P1(i:Nat,j:Nat,d:Nat)->Real:return (1-be(i,d))*be(j,d)+be(i,d)*(1-be(j,d))
@table(39,39,3)
def P2(i:Nat,j:Nat,d:Nat)->Real:return be(i,d)*be(j,d)
def s1(i:Nat,j:Nat,d:Nat,u:Real,z:Real)->Real:return II(ua(i)+ua(j)+u,PB(i,j,d)+u*z,PC(i,j,d)+u*z**2,P0(i,j,d),P1(i,j,d),P2(i,j,d),1,0,0)
def D0(i:Nat,d:Nat)->Real:return be(i,d)+2*ua(i)*uc(i,d)*(1-be(i,d))
def D1(i:Nat,d:Nat)->Real:return 2*ua(i)*(uc(i,d)*be(i,d)-(1-be(i,d)))
def D2(i:Nat,d:Nat)->Real:return -2*ua(i)*be(i,d)
def t1(i:Nat,j:Nat,d:Nat)->Real:return II(ua(i)+ua(j),PB(i,j,d),PC(i,j,d),D0(i,d),D1(i,d),D2(i,d),D0(j,d),D1(j,d),D2(j,d))
def e1(i:Nat,j:Nat,k:Nat,l:Nat,d:Nat,u:Real)->Real:
 a=ua(k)+ua(l)+u
 x=PB(k,l,d)/a
 y=u/a
 return sqrt(pi/a)*II(ua(i)+ua(j)+(ua(k)+ua(l))*y,PB(i,j,d)+u*x,PC(i,j,d)+PC(k,l,d)-PB(k,l,d)*x,P0(i,j,d),P1(i,j,d),P2(i,j,d),P0(k,l,d)+P1(k,l,d)*x+P2(k,l,d)*(x**2+1/(2*a)),(P1(k,l,d)+2*P2(k,l,d)*x)*y,P2(k,l,d)*y**2)
@table(39,39)
def US(i:Nat,j:Nat)->Real:return prod(s1(i,j,d,0,0) for d in range(3))
@table(39,39)
def UT(i:Nat,j:Nat)->Real:return sum((prod(t1(i,j,d) if d==k else s1(i,j,d,0,0) for d in range(3))) for k in range(3))
@table(39,39,2)
def UV(i:Nat,j:Nat,k:Nat)->Real:return sum((nc(l)*prod(s1(i,j,d,na(l),pos(k,d)) for d in range(3))) for l in range(nn()))
@table(6,39)
def O(k:Nat,t:Nat)->Real:return C0(k,t)-sum((sum((C0(k,i)*sum((O(l,j)*US(i,j)) for j in range(39))) for i in range(39))/sum((O(l,i)*sum((O(l,j)*US(i,j)) for j in range(39))) for i in range(39))*O(l,t)) for l in range(k))
@table(6)
def On(k:Nat)->Real:return sum((O(k,i)*sum((O(k,j)*US(i,j)) for j in range(39))) for i in range(39))
assert all(0<ua(i) for i in range(39)) and all(0<On(k) for k in range(6)) and all(ut(i)==0 or O(k,i)==0 for k in range(4) for i in range(39)) and all(O(4,i)==0 and O(5,i)==0 for i in range(27)) and all(O(4,33+i)==0 and O(5,27+i)==0 and O(5,33+i)==O(4,27+i) and ua(33+i)==ua(27+i) and uz(33+i)==uz(27+i) and ut(27+i)==1 and ut(33+i)==2 for i in range(6))
@table(39,39,39,39)
def UE(i:Nat,j:Nat,k:Nat,l:Nat)->Real:return sum((ec(m)*prod(e1(i,j,k,l,d,ea(m)) for d in range(3))) for m in range(ne())) if j<=i and l<=k else 0
@table(6,39)
def C(k:Nat,i:Nat)->Real:return O(k,i)/sqrt(On(k))
def OT(k:Nat)->Real:return sum((C(k,i)*sum((C(k,j)*UT(i,j)) for j in range(39))) for i in range(39))
def OV(k:Nat,l:Nat)->Real:return sum((C(k,i)*sum((C(k,j)*UV(i,j,l)) for j in range(39))) for i in range(39))
def OE(I:Nat,J:Nat,m:Nat,t:Nat)->Real:return sum((C(I,i)*sum((C(J,j)*sum((C(m,k)*sum((C(t,l)*UE(max(i,j),min(i,j),max(k,l),min(k,l))) for l in range(39))) for k in range(39))) for j in range(39))) for i in range(39))
def oc(m:Nat,i:Nat)->Nat:return 4+m if i==2 or i==7 else i if i<2 else i-1 if i<5 else i-5
def pair(m:Nat,t:Nat,i:Nat,j:Nat)->Real:return OE(oc(m,i),oc(t,i),oc(m,j),oc(t,j))-(OE(oc(m,j),oc(t,i),oc(m,i),oc(t,j)) if i<5 or 5<=j else 0)
assert show(14/2.874+(sum((sum((0.500056*OT(oc(m,i))-7*OV(oc(m,i),0)-2*OV(oc(m,i),1)) for i in range(8))) for m in range(2))+sum((sum((sum((sum((pair(m,t,i,j) if j<i and (m==t or (i==7 and j==2)) else 0) for j in range(8))) for i in range(8))) for t in range(2))) for m in range(2)))/2)<-56.226673
def sz(d:Nat)->Nat:return 32 if d==2 else 20
def st(d:Nat)->Nat:return 20**d
def ix(i:Nat,d:Nat)->Nat:return i//st(d)%sz(d)
def lo(i:Nat,d:Nat)->Real:return mesh(d,ix(i,d))
def hi(i:Nat,d:Nat)->Real:return mesh(d,ix(i,d)+1)
def Wc(l:Nat,x:Real)->Real:return sum((cc(l,j)*exp(-ca(j)*x)) for j in range(41))
@table(12800)
def cw(i:Nat)->Real:return sum((Wc(l,sum((max(0,max(lo(i,d)-pos(l,d),pos(l,d)-hi(i,d)))**2) for d in range(3)))) for l in range(2))
def cv(i:Nat)->Real:return prod(hi(i,d)-lo(i,d) for d in range(3))
kc=0.499984-4*(dlt(0)+dlt(1))
def ei(a:Real,b:Real,c:Real,x:Real,y:Real)->Real:return (y-x)*exp(-c) if a==0 else exp(b**2/a-c)*sqrt(pi)/(2*sqrt(a))*(erf(sqrt(a)*(y-b/a))-erf(sqrt(a)*(x-b/a)))
@table(3,32,2,41)
def E1(d:Nat,i:Nat,l:Nat,j:Nat)->Real:return ei(ca(j),ca(j)*pos(l,d),ca(j)*pos(l,d)**2,mesh(d,i),mesh(d,i+1))
@table(3,32,2,41,2,41)
def E2(d:Nat,i:Nat,l:Nat,j:Nat,m:Nat,k:Nat)->Real:return ei(ca(j)+ca(k),ca(j)*pos(l,d)+ca(k)*pos(m,d),ca(j)*pos(l,d)**2+ca(k)*pos(m,d)**2,mesh(d,i),mesh(d,i+1))
def m1(i:Nat)->Real:return sum((sum((cc(l,j)*prod(E1(d,ix(i,d),l,j) for d in range(3))) for j in range(41))) for l in range(2))
def m2(i:Nat)->Real:return sum((sum((cc(l,j)*sum((sum((cc(m,k)*prod(E2(d,ix(i,d),l,j,m,k) for d in range(3))) for k in range(41))) for m in range(2))) for j in range(41))) for l in range(2))
def cg(i:Nat)->Real:return 0.5/sum(((hi(i,d)-lo(i,d))**2) for d in range(3))
@table(12800)
def cu(i:Nat)->Real:return m1(i)+(m2(i)-m1(i)**2/cv(i))/cg(i)
def ck(i:Nat,d:Nat)->Real:return kc-(max(cw(i),0)+cg(i))*(hi(i,d)-lo(i,d))**2/9
def cd(i:Nat,d:Nat)->Real:return 2*ck(i,d)*cv(i)/(hi(i,d)-lo(i,d))**2
@table(12800,3)
def ce(i:Nat,d:Nat)->Real:return cd(i,d)*cd(i+st(d),d)/(cd(i,d)+cd(i+st(d),d)) if ix(i,d)+1<sz(d) else 0
def cm(i:Nat,j:Nat)->Real:return sum((ce(i,d)+(ce(i-st(d),d) if st(d)<=i else 0)) for d in range(3))-(cu(i)+0.00000128) if j==0 else -sum((ce(i,d) if j==st(d) else 0) for d in range(3))
assert 0<=kc and 0<=Lo() and Wc(0,Lo()**2)+Wc(1,Lo()**2)<=0 and all(ca(j)==0 or 0<=cc(l,j) for l in range(2) for j in range(41)) and all(mesh(d,i)<mesh(d,j) for d in range(3) for j in range(sz(d)+1) for i in range(j)) and all(mesh(d,0)+Lo()<=pos(l,d) and pos(l,d)+Lo()<=mesh(d,sz(d)) for l in range(2) for d in range(3)) and all(0<ck(i,d) for i in range(12800) for d in range(3))
def rd(k:Nat,x:Real,v:Real,h:Real)->Real:return v if k==0 else rd(k-1,x,v+h if v<x else v-h,h*0.5)
off=0.5**50
def rnd(x:Real)->Real:
 y=rd(46,x,off,1024)
 return y if abs(y-x)<=0.0000000001 else x
@table(12800,401)
def LU(i:Nat,j:Nat)->Real:return rnd(cm(i,j)-sum((LU(i-k-1,k+1)*LU(i-k-1,j+k+1)/LU(i-k-1,0) if k<i else 0) for k in range(400-j)))
assert all(LU(i,0)!=0 for i in range(12800)) and sum((1 if LU(i,0)<0 else 0) for i in range(12800))<=6 and nk()<=9
```

The certificate's arrays, by value or by size: cc: 2 × 41; ca: 41; dlt = [0.006, 0.002]; wc: 2 × 43; wa: 2 × 43; nw = [43, 31]; fc0 = [-0.29595891516024614, -1.6418056758342379, -2.7432682900821552, -2.587284535227789, -1.8387515270625423]; fa = [2.9964556947962695, 8.274465472703698, 24.678385217388996, 89.074733898883, 486.09350337476513]; Em: 261 × 261; Xm: 261 × 261; Fm: 524 × 524; dv: 524; par = [0.7872553964200844, 0.016258896470380417, 0.13686206931799688, 0.14346709359159593, 0.40315079201983933]; rho = [-0.85, 0.0]; nb = 261; nk = 9; kw: 9; ku: 9; np = [1, 1, 1, 1, 8, 8, 8, 8, 8]; pc: 9 × 8; pa: 9 × 8; nq = [[8, 8], [8, 8], [8, 8], [8, 8], [8, 0], [8, 0], [8, 0], [8, 0], [8, 0]]; qc: 9 × 2 × 8; qa: 9 × 2 × 8; C0: 6 × 39; ec: 26; ea: 26; nc: 28; na: 28; ba: 261; bp: 261 × 3; ua: 39; uz: 39; ut = [0, 0, 0, 0, 0, 0, 0, 0, 0, 0, 0, 0, 0, 0, 0, 0, 0, 0, 0, 0, 0, 0, 0, 0, 0, 0, 0, 1, 1, 1, 1, 1, 1, 2, 2, 2, 2, 2, 2]; mesh: 3 × 33; Lo = 3.1990000000000003; ne = 26; nn = 28.

The calls to `show` printed:

```text
[-61.04697101843203318692372 +/- 2.35e-10]
[-56.22667382820043236675349 +/- 1.92e-17]
```

## Proof

Comments that start with `-->` or `/->` are Lean's own output: what is new in the first goal and its hypotheses before the next tactic, apart from very long entries. In them, … is a subterm that hasn't changed since that goal or hypothesis was last shown.

```lean
noncomputable section
open MeasureTheory Finset Real Function
set_option maxHeartbeats 1000000 set_option maxRecDepth 10000 namespace Pf
abbrev Cf := Fin 8 → Space
section
variable {α : Type} [MeasureSpace α] {f g : α → ℝ}
def Bd (f : α → ℝ) : Prop := Measurable f ∧ ∃ C, ∀ x, ‖f x‖ ≤ C
lemma Bd.const (c : ℝ) : Bd (fun _ : α => c) := ⟨measurable_const, _, fun _ => le_rfl⟩
lemma Bd.add : Bd f → Bd g → Bd (fun x => f x + g x) := fun ⟨a,_,b⟩ ⟨c,_,d⟩ => ⟨a.add c,_,fun x => norm_add_le_of_le (b x) (d x)⟩
lemma Bd.mul : Bd f → Bd g → Bd (fun x => f x * g x) := fun ⟨a,_,b⟩ ⟨c,_,d⟩ => ⟨a.mul c,_,fun x => norm_mul_le_of_le (b x) (d x)⟩
lemma Bd.sum {ι} {s : Finset ι} {f : ι → α → ℝ} (h : ∀ i ∈ s, Bd (f i)) : Bd fun x => ∑ i ∈ s, f i x := by
  rw [← Finset.sum_fn]; exact Finset.sum_induction _ Bd (fun _ _ => Bd.add) (Bd.const 0) h
lemma Bd.comp {β : Type} [MeasureSpace β] {k : β → α} : Bd f → Measurable k → Bd fun x => f (k x) := fun ⟨a,_,b⟩ h => ⟨a.comp h,_,fun _ => b _⟩
lemma Bd.int : Bd f → Integrable g → Integrable fun x => f x * g x := fun ⟨a,_,b⟩ h => h.bdd_mul a.aestronglyMeasurable (.of_forall b)
variable (α) in
def D : Submodule ℝ (α → ℝ) where
  carrier := {f | Bd f ∧ Integrable f volume}
  zero_mem' := ⟨.const 0, integrable_zero _ _ _⟩
  add_mem' a b := ⟨a.1.add b.1, a.2.add b.2⟩
  smul_mem' c _ a := ⟨(Bd.const c).mul a.1, by exact a.2.smul c⟩
instance : CoeFun (D α) fun _ => α → ℝ := ⟨Subtype.val⟩
lemma Dmul (a : Bd f) (b : g ∈ D α) : (fun x => f x * g x) ∈ D α := ⟨a.mul b.1, a.int b.2⟩
def ml (a : Bd f) (b : D α) : D α := ⟨_, Dmul a b.2⟩
lemma di (a b : D α) : Integrable fun x => a x * b x := a.2.1.int b.2.2
def ip : D α →ₗ[ℝ] D α →ₗ[ℝ] ℝ := LinearMap.mk₂ ℝ (fun a b => ∫ x, a x * b x)
  (fun a b c => by simp [add_mul, integral_add (di a c) (di b c)]) (by simp [mul_assoc, integral_const_mul])
  (fun a b c => by simp [mul_add, integral_add (di a b) (di a c)]) (fun c a b => by simp [mul_left_comm _ c, integral_const_mul])
lemma ipd (a b : D α) : ip a b = ∫ x, a x * b x := rfl
lemma ipc (a b : D α) : ip a b = ip b a := by simp only [ipd, mul_comm]
lemma ipp (a : D α) : 0 ≤ ip a a := integral_nonneg fun _ => mul_self_nonneg _
lemma cs0 {a b c : ℝ} (h : ∀ t, 0 ≤ a*t^2+2*b*t+c) : b^2 ≤ a*c := …  -- left out, as it's much like another proof
macro "lin" l:(Lean.Parser.Tactic.location)? : tactic => `(tactic| simp only [map_add, map_sub, map_neg, map_smul, map_sum, map_zero, LinearMap.add_apply, LinearMap.sub_apply, LinearMap.neg_apply, LinearMap.smul_apply, LinearMap.sum_apply, smul_eq_mul] $[$l]?)
lemma cs (a b : D α) : ip a b ^ 2 ≤ ip a a * ip b b := cs0 fun t => by
  --> ⊢ 0 ≤ (ip a) a * t ^ 2 + 2 * (ip a) b * t + (ip b) b
  have := ipp (t • a + b); lin at this; rw [ipc b a] at this; /-> this : 0 ≤ t * (t * (ip a) a + (ip a) b) + (t * (ip a) b + (ip b) b) -/ linarith
def HI (f : α → ℝ) (v : ℝ) : Prop := Integrable f ∧ ∫ x, f x = v
variable {a b : ℝ}
lemma hi0 (h : Integrable f) : HI f (∫ x, f x) := ⟨h,rfl⟩
lemma HI.add (h : HI f a) (k : HI g b) : HI (fun x => f x + g x) (a+b) := ⟨h.1.add k.1, by rw [integral_add h.1 k.1,h.2,k.2]⟩
lemma HI.sub (h : HI f a) (k : HI g b) : HI (fun x => f x - g x) (a-b) := ⟨h.1.sub k.1, by rw [integral_sub h.1 k.1,h.2,k.2]⟩
lemma HI.mul (h : HI f a) (c : ℝ) : HI (fun x => c * f x) (c*a) := ⟨h.1.const_mul c, by rw [integral_const_mul,h.2]⟩
lemma HI.sum {ι} (s : Finset ι) {f : ι → α → ℝ} {a : ι → ℝ} (h : ∀ i ∈ s, HI (f i) (a i)) : HI (fun x => ∑ i ∈ s, f i x) (∑ i ∈ s, a i) := …  -- left out, as it's much like another proof
lemma HI.cg (h : HI f a) (k : ∀ x, f x = g x) (l : a = b) : HI g b := by rwa [← funext k, ← l]
lemma HI.le (h : HI f a) (k : HI g b) (l : ∀ x, f x ≤ g x) : a ≤ b := by rw [← h.2, ← k.2]; exact integral_mono h.1 k.1 l
lemma HI.ale (h : HI f a) (k : HI g b) (l : ∀ᵐ x, f x ≤ g x) : a ≤ b := by rw [← h.2, ← k.2]; exact integral_mono_ae h.1 k.1 l
lemma hip (a b : D α) : HI (fun x => a x * b x) (ip a b) := ⟨di a b,rfl⟩
end
def ins (i : Fin 8) (r : Fin 7 → Space) : Cf := Fin.insertNth i 0 r
lemma HI.sl {f : Cf → ℝ} {a} (h : HI f a) (i : Fin 8) : HI (fun r => ∫ y, f (update (ins i r) i y)) a := by
  have m := (volume_preserving_piFinSuccAbove (fun _ : Fin 8 => Space) i).symm
  --> m : MeasurePreserving (⇑(MeasurableEquiv.piFinSuccAbove (fun x => Space) i).symm) volume volume
  have k := m.integrable_comp_of_integrable h.1
  --> k : Integrable (f ∘ ⇑(MeasurableEquiv.piFinSuccAbove (fun x => Space) i).symm) volume
  simp only [ins, Fin.update_insertNth]
  --> ⊢ HI (fun r => ∫ (y : Space), f (i.insertNth y r)) a
  refine ⟨k.integral_prod_right, ?_⟩
  --> ⊢ ∫ (x : Fin 7 → Space), (fun r => ∫ (y : Space), f (i.insertNth y r)) x = a
  rw [← h.2, ← m.integral_comp']; /-> ⊢ … = ∫ (x : Space × (Fin 7 → Space)), f ((MeasurableEquiv.piFinSuccAbove (fun x => Space) i).symm x) ∂volume -/ exact (integral_prod_symm _ k).symm
abbrev D1 := D Space
lemma sli (v : D1) (ψ : D Cf) (x i) : Integrable fun y => v y * ψ (update x i y) := by
  simpa only [mul_comm] using (ψ.2.1.comp (measurable_update x (a:=i))).int v.2.2
lemma Emem (i : Fin 8) (u v : D1) (ψ : D Cf) : (fun x : Cf => u (x i) * ∫ y, v y * ψ (update x i y)) ∈ D Cf := by
  constructor
  --> ⊢ Bd fun x => ↑u (x i) * ∫ (y : Space), ↑v y * ↑ψ (update x i y)
  · obtain ⟨m,C,h⟩ := ψ.2.1
    --> m : Measurable ↑ψ;  C : ℝ;  h : ∀ (x : Cf), ‖↑ψ x‖ ≤ C
    refine (u.2.1.comp (measurable_pi_apply i)).mul ⟨?_, ∫ y, ‖v y‖*C, fun x => norm_integral_le_of_norm_le (v.2.2.norm.mul_const C) (.of_forall fun y => norm_mul_le_of_le le_rfl (h _))⟩
    --> ⊢ Measurable fun x => ∫ (y : Space), ↑v y * ↑ψ (update x i y)
    exact ((v.2.1.1.comp measurable_snd).mul (m.comp (measurable_update' (a:=i)))).stronglyMeasurable.integral_prod_right'.measurable
  --> ⊢ Integrable (fun x => ↑u (x i) * ∫ (y : Space), ↑v y * ↑ψ (update x i y)) volume
  · have k := ((hi0 ((v.2.1.comp (measurable_pi_apply i)).int ψ.2.2)).sl i).1
    --> k : Integrable (fun r => ∫ (y : Space), ↑v (update (ins i r) i y i) * ↑ψ (update (ins i r) i y)) volume
    have := (volume_preserving_piFinSuccAbove (fun _ : Fin 8 => Space) i).integrable_comp_of_integrable (u.2.2.mul_prod k)
    --> this : Integrable ((fun z => ↑u z.1 * ∫ (y : Space), ↑v (update (ins i z.2) i y i) * ↑ψ (update (ins i z.2) i y)) ∘ ⇑(MeasurableEquiv.piFinSuccAbove (fun x => Space) i)) volume
    simpa [ins, comp_def, Fin.insertNthEquiv] using this
def E (i : Fin 8) (u v : D1) : D Cf →ₗ[ℝ] D Cf where
  toFun ψ := ⟨_, Emem i u v ψ⟩
  map_add' a b := by ext x; /-> x : Cf  ⊢ ↑⟨fun x => ↑u (x i) * ∫ (y : Space), ↑v y * ↑(a + b) (update x i y), ⋯⟩ x = ↑(⟨fun x => ↑u (x i) * ∫ (y : Space), ↑v y * ↑a (update x i y), ⋯⟩ + ⟨fun x => ↑u (x i) * ∫ (y : Space), ↑v y * ↑b (update x i y), ⋯⟩) x -/ simp [mul_add, integral_add (sli v a x i) (sli v b x i)]
  map_smul' c a := by ext x; /-> x : Cf  ⊢ ↑⟨fun x => ↑u (x i) * ∫ (y : Space), ↑v y * ↑(c • a) (update x i y), ⋯⟩ x = ↑((RingHom.id ℝ) c • ⟨fun x => ↑u (x i) * ∫ (y : Space), ↑v y * ↑a (update x i y), ⋯⟩) x -/ simp [mul_left_comm _ c, integral_const_mul]
lemma Ed (i u v ψ x) : E i u v ψ x = u (x i) * ∫ y, v y * ψ (update x i y) := rfl
lemma Esame (i a b c d ψ) : E i a b (E i c d ψ) = ip b c • E i a d ψ := by
  ext x; simp only [Ed, update_idem, update_self, Submodule.coe_smul, Pi.smul_apply, smul_eq_mul, ← mul_assoc, integral_mul_const, ipd]; /-> x : Cf  ⊢ (↑a (x i) * ∫ (a : Space), ↑b a * ↑c a) * ∫ (y : Space), ↑d y * ↑ψ (update x i y) = (∫ (x : Space), ↑b x * ↑c x) * ↑a (x i) * ∫ (y : Space), ↑d y * ↑ψ (update x i y) -/ ring
lemma EE {i j} (h : i ≠ j) (a b c d ψ x) : E i a b (E j c d ψ) x = a (x i) * c (x j) * ∫ y, ∫ z, ψ (update (update x i y) j z) * (b y * d z) := by
  simp only [Ed, update_of_ne h.symm, ← integral_const_mul]; congr 1; ext y; congr 1; ext z; /-> y z : Space  ⊢ ↑a (x i) * (↑b y * (↑c (x j) * (↑d z * ↑ψ (update (update x i y) j z)))) = ↑a (x i) * ↑c (x j) * (↑ψ (update (update x i y) j z) * (↑b y * ↑d z)) -/ ring
lemma Esw (i j) (b d : D1) (ψ : D Cf) (x) : ∫ y, ∫ z, ψ (update (update x i y) j z) * (b y * d z) = ∫ z, ∫ y, ψ (update (update x i y) j z) * (d z * b y) := by
  simp only [mul_comm (d _)]
  --> ⊢ … = ∫ (z : Space) (y : Space), ↑ψ (update (update x i y) j z) * (↑b y * ↑d z)
  exact integral_integral_swap ((ψ.2.1.comp (k:=fun p : Space × Space => update (update x i p.1) j p.2) (by fun_prop)).int (b.2.2.mul_prod d.2.2))
lemma Ecomm {i j} (h : i ≠ j) (a b c d ψ) : E i a b (E j c d ψ) = E j c d (E i a b ψ) := by
  ext x; rw [EE h, EE h.symm, Esw]; simp only [update_comm h]; /-> x : Cf  ⊢ ↑a (x i) * ↑c (x j) * ∫ (z : Space) (y : Space), ↑ψ (update (update x j z) i y) * (↑d z * ↑b y) = ↑c (x j) * ↑a (x i) * ∫ (z : Space) (y : Space), ↑ψ (update (update x j z) i y) * (↑d z * ↑b y) -/ ring
def An (s : Finset (Fin 8)) (ψ : Cf → ℝ) := ∀ i ∈ s, ∀ j ∈ s, i ≠ j → ∀ x, ψ (x ∘ Equiv.swap i j) = -ψ x
lemma Eex {i j} (h : i ≠ j) (a b c d) (ψ : D Cf) (k : ∀ x : Cf, ψ (x ∘ Equiv.swap i j) = -ψ x) : E i a b (E j c d ψ) = -E i a d (E j c b ψ) := by
  ext x; rw [Submodule.coe_neg, Pi.neg_apply, EE h, EE h, Esw, ← mul_neg]
  --> x : Cf
  --> ⊢ ↑a (x i) * ↑c (x j) * ∫ (z : Space) (y : Space), ↑ψ (update (update x i y) j z) * (↑d z * ↑b y) = ↑a (x i) * ↑c (x j) * -∫ (y : Space) (z : Space), ↑ψ (update (update x i y) j z) * (↑d y * ↑b z)
  simp only [← integral_neg, ← neg_mul, ← k]; congr 1; congr 1; ext y; congr 1; ext z; congr 1; refine congrArg ψ.1 ?_; funext l
  --> y z : Space;  l : Fin 8
  --> ⊢ update (update x i z) j y l = (update (update x i y) j z ∘ ⇑(Equiv.swap i j)) l
  simp only [comp, update_apply, Equiv.swap_apply_def]; /-> ⊢ (if l = j then y else if l = i then z else x l) = if (if l = i then j else if l = j then i else l) = j then z else if (if l = i then j else if l = j then i else l) = i then y else x (if l = i then j else if l = j then i else l) -/ grind
lemma Erep (i u v) (χ ψ : D Cf) : HI (fun r => (∫ y, u y * χ (update (ins i r) i y)) * ∫ y, v y * ψ (update (ins i r) i y)) (ip χ (E i u v ψ)) :=
  ((hip χ (E i u v ψ)).sl i).cg (fun r => by simp only [Ed, update_idem, update_self, ← mul_assoc, integral_mul_const]; simp only [mul_comm]) rfl
def G (s : Finset (Fin 8)) (u v : D1) := ∑ i ∈ s, E i u v
lemma Gadj (s u v χ ψ) : ip (G s u v χ) ψ = ip χ (G s v u ψ) := by
  rw [ipc]; unfold G; lin; refine sum_congr rfl fun i _ => ?_
  --> i : Fin 8;  x✝ : i ∈ s  ⊢ (ip ψ) ((E i u v) χ) = (ip χ) ((E i v u) ψ)
  rw [← (Erep ..).2, ← (Erep ..).2]; congr 1; ext r; /-> r : Fin 7 → Space  ⊢ (fun r => (∫ (y : Space), ↑u y * ↑ψ (update (ins i r) i y)) * ∫ (y : Space), ↑v y * ↑χ (update (ins i r) i y)) r = (fun r => (∫ (y : Space), ↑v y * ↑χ (update (ins i r) i y)) * ∫ (y : Space), ↑u y * ↑ψ (update (ins i r) i y)) r -/ ring
lemma GG (s t a b c d ψ) : G s a b (G t c d ψ) = ∑ i ∈ s, ∑ j ∈ t, E i a b (E j c d ψ) := by
  simp only [G, LinearMap.sum_apply]; /-> ⊢ ∑ d_1 ∈ s, (E d_1 a b) (∑ d_2 ∈ t, (E d_2 c d) ψ) = ∑ i ∈ s, ∑ j ∈ t, (E i a b) ((E j c d) ψ) -/ lin
lemma Gcomm (s a b c d ψ) (h : ip b c = 0) (k : ip d a = 0) : G s a b (G s c d ψ) = G s c d (G s a b ψ) := by
  rw [GG,GG,sum_comm]; congr! 2 with i _ j _
  --> i : Fin 8;  a✝¹ : i ∈ s;  j : Fin 8;  a✝ : j ∈ s  ⊢ (E j a b) ((E i c d) ψ) = (E i c d) ((E j a b) ψ)
  by_cases e : j = i
  --> e : j = i
  · simp [e,Esame,h,k]
  --> e : ¬j = i
  · exact Ecomm e ..
lemma Gcomm2 {s t} (h : Disjoint s t) (a b c d ψ) : G s a b (G t c d ψ) = G t c d (G s a b ψ) := by
  rw [GG,GG,sum_comm]; /-> ⊢ ∑ y ∈ t, ∑ x ∈ s, (E x a b) ((E y c d) ψ) = ∑ i ∈ t, ∑ j ∈ s, (E i c d) ((E j a b) ψ) -/ exact sum_congr rfl fun i hi => sum_congr rfl fun j hj => Ecomm (h.forall_ne_finset hj hi) ..
lemma GX {s} {ψ : D Cf} (h : An s ψ) (a b c d) : G s a b (G s c d ψ) + G s a d (G s c b ψ) = ip b c • G s a d ψ + ip d c • G s a b ψ := by
  rw [GG,GG]; simp only [G, LinearMap.sum_apply, smul_sum, ← sum_add_distrib]
  --> ⊢ ∑ x ∈ s, ∑ x_1 ∈ s, ((E x a b) ((E x_1 c d) ψ) + (E x a d) ((E x_1 c b) ψ)) = ∑ x ∈ s, ((ip b) c • (E x a d) ψ + (ip d) c • (E x a b) ψ)
  refine sum_congr rfl fun i hi => ?_
  --> i : Fin 8;  hi : i ∈ s
  --> ⊢ ∑ x ∈ s, ((E i a b) ((E x c d) ψ) + (E i a d) ((E x c b) ψ)) = (ip b) c • (E i a d) ψ + (ip d) c • (E i a b) ψ
  rw [sum_eq_single_of_mem i hi, Esame, Esame]
  --> ⊢ ∀ b_1 ∈ s, b_1 ≠ i → (E i a b) ((E b_1 c d) ψ) + (E i a d) ((E b_1 c b) ψ) = 0
  intro j hj e; rw [Eex e.symm _ _ _ _ _ (h i hi j hj e.symm)]; /-> j : Fin 8;  hj : j ∈ s;  e : j ≠ i  ⊢ -(E i a d) ((E j c b) ψ) + (E i a d) ((E j c b) ψ) = 0 -/ simp
lemma GY {s} {ψ : D Cf} (h : An s ψ) (a b c) : G s a b (G s c b ψ) = ip b c • G s a b ψ := by
  linear_combination (norm:=module) (1/2:ℝ) • GX h a b c b
lemma Gsub1 (s u w v) (c : ℝ) (ψ) : G s (u - c • w) v ψ = G s u v ψ - c • G s w v ψ := by
  simp only [G, LinearMap.sum_apply, smul_sum, ← sum_sub_distrib]; congr! 1; ext x; simp [Ed]; /-> x✝ : Fin 8;  a✝ : x✝ ∈ s;  x : Cf  ⊢ (↑u (x x✝) - c * ↑w (x x✝)) * ∫ (y : Space), ↑v y * ↑ψ (update x x✝ y) = (↑u (x x✝) * ∫ (y : Space), ↑v y * ↑ψ (update x x✝ y)) - c * (↑w (x x✝) * ∫ (y : Space), ↑v y * ↑ψ (update x x✝ y)) -/ ring
lemma Gsub2 (s u w v) (c : ℝ) (ψ) : G s v (u - c • w) ψ = G s v u ψ - c • G s v w ψ := by
  simp only [G, LinearMap.sum_apply, smul_sum, ← sum_sub_distrib]; congr! 1 with i; ext x
  --> i : Fin 8;  a✝ : i ∈ s;  x : Cf  ⊢ ↑((E i v (u - c • w)) ψ) x = ↑((E i v u) ψ - c • (E i v w) ψ) x
  simp [Ed, sub_mul, mul_assoc, integral_sub (sli u ψ x i) ((sli w ψ x i).const_mul c), integral_const_mul]; /-> ⊢ ↑v (x i) * ((∫ (a : Space), ↑u a * ↑ψ (update x i a)) - c * ∫ (a : Space), ↑w a * ↑ψ (update x i a)) = (↑v (x i) * ∫ (a : Space), ↑u a * ↑ψ (update x i a)) - c * (↑v (x i) * ∫ (a : Space), ↑w a * ↑ψ (update x i a)) -/ ring
abbrev gm (s) (ψ : D Cf) (u v : D1) := ip ψ (G s u v ψ)
lemma occ {s} {ψ : D Cf} (h : An s ψ) (n : ip ψ ψ = 1) (u) (hu : ip u u ≤ 1) : 0 ≤ gm s ψ u u ∧ gm s ψ u u ≤ 1 := by
  have p : 0 ≤ gm s ψ u u := by
    unfold gm G; lin; refine sum_nonneg fun i _ => ?_
    --> i : Fin 8;  x✝ : i ∈ s  ⊢ 0 ≤ (ip ψ) ((E i u u) ψ)
    rw [← (Erep ..).2]; /-> ⊢ 0 ≤ ∫ (x : Fin 7 → Space), (fun r => (∫ (y : Space), ↑u y * ↑ψ (update (ins i r) i y)) * ∫ (y : Space), ↑u y * ↑ψ (update (ins i r) i y)) x -/ exact integral_nonneg fun _ => mul_self_nonneg _
  have := cs ψ (G s u u ψ); rw [Gadj, GY h, n] at this; lin at this
  --> this : (ip ψ) ((G s u u) ψ) ^ 2 ≤ 1 * ((ip u) u * (ip ψ) ((G s u u) ψ))
  exact ⟨p, by unfold gm at *; /-> p : 0 ≤ (ip ψ) ((G s u u) ψ)  ⊢ (ip ψ) ((G s u u) ψ) ≤ 1 -/ nlinarith⟩
def Ao (s u φ) (ψ : D Cf) := G s u φ ψ - G s φ u ψ
lemma rot1 {s} {ψ : D Cf} (h : An s ψ) (n : ip ψ ψ = 1) {u φ} (hp : ip φ φ = 1) (o : ip u φ = 0) :
    ip (G s φ u ψ) (G s φ u ψ) ≤ ip u u * (1 - gm s ψ φ φ) ∧ ip (Ao s u φ ψ) (Ao s u φ ψ) ≤ ip u u := by
  have o' := (ipc φ u).trans o
  --> o' : (ip φ) u = 0
  have c := fun χ => Gcomm s u u φ φ χ o o'
  --> c : ∀ (χ : ↥(D Cf)), (G s u u) ((G s φ φ) χ) = (G s φ φ) ((G s u u) χ)
  have w : G s φ φ (G s φ φ (G s u u ψ)) = G s φ φ (G s u u ψ) := by rw [← c, ← c, GY h, hp, one_smul]
  have k : 0 ≤ ip ψ (G s φ φ (G s u u ψ)) ∧ gm s ψ u u - ip ψ (G s φ φ (G s u u ψ)) ≤ ip u u * (1 - gm s ψ φ φ) := by
    unfold gm
    --> ⊢ … ∧ (ip ψ) ((G s u u) ψ) - (ip ψ) ((G s φ φ) ((G s u u) ψ)) ≤ (ip u) u * (1 - (ip ψ) ((G s φ φ) ψ))
    rcases (ipp u).eq_or_lt with e | e
    --> e : 0 = (ip u) u
    · have z : ∀ χ, ip χ (G s u u ψ) = 0 := fun χ => by
        --> χ : ↥(D Cf)  ⊢ (ip χ) ((G s u u) ψ) = 0
        have := cs χ (G s u u ψ); rw [Gadj, GY h, ← e] at this; /-> this : (ip χ) ((G s u u) ψ) ^ 2 ≤ (ip χ) χ * (ip ψ) (0 • (G s u u) ψ) -/ simpa using this
      rw [← Gadj s φ φ, z, z, ← e]; /-> ⊢ 0 ≤ 0 ∧ 0 - 0 ≤ 0 * (1 - (ip ψ) ((G s φ φ) ψ)) -/ simp
    --> e : 0 < (ip u) u
    have a := ipp (G s φ φ (G s u u ψ))
    --> a : 0 ≤ (ip ((G s φ φ) ((G s u u) ψ))) ((G s φ φ) ((G s u u) ψ))
    have b := ipp (ip u u • (ψ - G s φ φ ψ) - G s u u ψ + G s φ φ (G s u u ψ))
    --> b : 0 ≤ (ip ((ip u) u • (ψ - (G s φ φ) ψ) - (G s u u) ψ + (G s φ φ) ((G s u u) ψ))) ((ip u) u • (ψ - (G s φ φ) ψ) - (G s u u) ψ + (G s φ φ) ((G s u u) ψ))
    lin at b
    simp only [Gadj, w, c, GY h, hp, n, map_smul, smul_eq_mul] at a b
    --> a : 0 ≤ (ip u) u * (ip ψ) ((G s φ φ) ((G s u u) ψ))
    constructor <;> apply le_of_mul_le_mul_left _ e <;> linarith
  have a := congrArg (ip ψ) (GX h u φ φ u)
  --> a : (ip ψ) ((G s u φ) ((G s φ u) ψ) + (G s u u) ((G s φ φ) ψ)) = (ip ψ) ((ip φ) φ • (G s u u) ψ + (ip u) φ • (G s u φ) ψ)
  have b := congrArg (ip ψ) (GX h φ u u φ)
  --> b : (ip ψ) ((G s φ u) ((G s u φ) ψ) + (G s φ φ) ((G s u u) ψ)) = (ip ψ) ((ip u) u • (G s φ φ) ψ + (ip φ) u • (G s φ u) ψ)
  unfold Ao gm at *; lin at a b ⊢
  --> k : … ∧ (ip ψ) ((G s u u) ψ) - (ip ψ) ((G s φ φ) ((G s u u) ψ)) ≤ (ip u) u * (1 - (ip ψ) ((G s φ φ) ψ))
  --> a : (ip ψ) ((G s u φ) ((G s φ u) ψ)) + (ip ψ) ((G s u u) ((G s φ φ) ψ)) = (ip φ) φ * (ip ψ) ((G s u u) ψ) + (ip u) φ * (ip ψ) ((G s u φ) ψ)
  --> b : (ip ψ) ((G s φ u) ((G s u φ) ψ)) + (ip ψ) ((G s φ φ) ((G s u u) ψ)) = (ip u) u * (ip ψ) ((G s φ φ) ψ) + (ip φ) u * (ip ψ) ((G s φ u) ψ)
  --> ⊢ (ip ((G s φ u) ψ)) ((G s φ u) ψ) ≤ (ip u) u * (1 - (ip ψ) ((G s φ φ) ψ)) ∧ (ip ((G s u φ) ψ)) ((G s u φ) ψ) - (ip ((G s φ u) ψ)) ((G s u φ) ψ) - ((ip ((G s u φ) ψ)) ((G s φ u) ψ) - (ip ((G s φ u) ψ)) ((G s φ u) ψ)) ≤ (ip u) u
  simp only [Gadj, c, GY h, hp, o, o', map_smul, smul_eq_mul] at a b ⊢
  --> a : (ip ψ) ((G s u φ) ((G s φ u) ψ)) + (ip ψ) ((G s φ φ) ((G s u u) ψ)) = 1 * (ip ψ) ((G s u u) ψ) + 0 * (ip ψ) ((G s u φ) ψ)
  --> b : … = (ip u) u * (ip ψ) ((G s φ φ) ψ) + 0 * (ip ψ) ((G s φ u) ψ)
  --> ⊢ (ip ψ) ((G s u φ) ((G s φ u) ψ)) ≤ … ∧ (ip ψ) ((G s φ u) ((G s u φ) ψ)) - 0 * (ip ψ) ((G s u φ) ψ) - (0 * (ip ψ) ((G s φ u) ψ) - (ip ψ) ((G s u φ) ((G s φ u) ψ))) ≤ (ip u) u
  constructor <;> linarith [k.1,k.2]
lemma Gsplit (s u v ψ) : G univ u v ψ = G s u v ψ + G sᶜ u v ψ := by
  simp only [G, LinearMap.sum_apply, sum_add_sum_compl]
lemma rot2 {s} {ψ : D Cf} (h : An s ψ) (h' : An sᶜ ψ) (n : ip ψ ψ = 1) (v) {φ} (hp : ip φ φ = 1) {e : ℝ} (he : 0 < e) :
    ip (Ao univ v φ ψ) (Ao univ v φ ψ) ≤ (ip v v - ip v φ^2) * (2+e+2/e*(2-gm univ ψ φ φ)) := by
  obtain ⟨u,hu⟩ : ∃ u, u = v - ip v φ • φ := ⟨_,rfl⟩
  have o : ip u φ = 0 := by simp [hu,hp]
  have a : ip v v - ip v φ^2 = ip u u := by rw [hu]; lin; rw [hp, ipc φ v]; /-> ⊢ (ip v) v - (ip v) φ ^ 2 = (ip v) v - (ip v) φ * (ip v) φ - (ip v) φ * ((ip v) φ - (ip v) φ * 1) -/ ring
  have b : Ao univ v φ ψ = Ao s u φ ψ + Ao sᶜ u φ ψ := by
    simp only [Ao,hu,Gsub1,Gsub2,Gsplit s]; /-> ⊢ (G s v φ) ψ + (G sᶜ v φ) ψ - ((G s φ v) ψ + (G sᶜ φ v) ψ) = (G s v φ) ψ - (ip v) φ • (G s φ φ) ψ - ((G s φ v) ψ - (ip v) φ • (G s φ φ) ψ) + ((G sᶜ v φ) ψ - (ip v) φ • (G sᶜ φ φ) ψ - ((G sᶜ φ v) ψ - (ip v) φ • (G sᶜ φ φ) ψ)) -/ abel
  have k : ∀ s t, Disjoint t s → An s ψ → An t ψ → ip (Ao s u φ ψ) (Ao t u φ ψ) ≤ ip u u * (e/2+2/e*(1-gm t ψ φ φ)) := by
    intro s t d hs ht
    --> h : An s✝ ↑ψ;  h' : An s✝ᶜ ↑ψ;  b : Ao univ v φ ψ = Ao s✝ u φ ψ + Ao s✝ᶜ u φ ψ;  t : Finset (Fin 8)
    --> d : Disjoint t s;  hs : An s ↑ψ;  ht : An t ↑ψ
    have x : ip (Ao s u φ ψ) (Ao t u φ ψ) = -2 * ip (Ao s u φ ψ) (G t φ u ψ) := by
      have y : ∀ a b, ip (G s a b ψ) (G t u φ ψ) = ip (G s b a ψ) (G t φ u ψ) := fun a b => by rw [ipc, Gadj, Gadj, Gcomm2 d]
      unfold Ao; lin; simp only [y]; /-> ⊢ (ip ((G s φ u) ψ)) ((G t φ u) ψ) - (ip ((G s u φ) ψ)) ((G t φ u) ψ) - ((ip ((G s u φ) ψ)) ((G t φ u) ψ) - (ip ((G s φ u) ψ)) ((G t φ u) ψ)) = -2 * ((ip ((G s u φ) ψ)) ((G t φ u) ψ) - (ip ((G s φ u) ψ)) ((G t φ u) ψ)) -/ ring
    have y := ipp (e • Ao s u φ ψ + (2:ℝ) • G t φ u ψ); lin at y
    --> y : 0 ≤ e * (e * (ip (Ao s u φ ψ)) (Ao s u φ ψ) + 2 * (ip ((G t φ u) ψ)) (Ao s u φ ψ)) + 2 * (e * (ip (Ao s u φ ψ)) ((G t φ u) ψ) + 2 * (ip ((G t φ u) ψ)) ((G t φ u) ψ))
    rw [ipc (G t φ u ψ) (Ao s u φ ψ)] at y
    --> y : 0 ≤ e * (e * (ip (Ao s u φ ψ)) (Ao s u φ ψ) + 2 * (ip (Ao s u φ ψ)) ((G t φ u) ψ)) + …
    have p := mul_le_mul_of_nonneg_left (rot1 hs n hp o).2 (sq_nonneg e)
    --> p : e ^ 2 * (ip (Ao s u φ ψ)) (Ao s u φ ψ) ≤ e ^ 2 * (ip u) u
    have q := (rot1 ht n hp o).1
    --> q : (ip ((G t φ u) ψ)) ((G t φ u) ψ) ≤ (ip u) u * (1 - gm t ψ φ φ)
    rw [x]; field_simp; /-> ⊢ -(2 ^ 2 * (ip (Ao s u φ ψ)) ((G t φ u) ψ) * e) ≤ (ip u) u * (e ^ 2 + 2 ^ 2 * (1 - gm t ψ φ φ)) -/ linarith
  rw [a,b]; lin
  --> ⊢ (ip (Ao s u φ ψ)) (Ao s u φ ψ) + (ip (Ao sᶜ u φ ψ)) (Ao s u φ ψ) + ((ip (Ao s u φ ψ)) (Ao sᶜ u φ ψ) + (ip (Ao sᶜ u φ ψ)) (Ao sᶜ u φ ψ)) ≤ (ip u) u * …
  rw [show gm univ ψ φ φ = gm s ψ φ φ + gm sᶜ ψ φ φ by rw [gm,Gsplit s,map_add]]
  --> ⊢ … ≤ (ip u) u * (2 + e + 2 / e * (2 - (gm s ψ φ φ + gm sᶜ ψ φ φ)))
  linarith [k s sᶜ disjoint_compl_left h h', k sᶜ s disjoint_compl_right h' h, (rot1 h n hp o).2, (rot1 h' n hp o).2]
lemma Bd.S {g : Space → ℝ} (h : Bd g) : Bd fun x : Cf => ∑ i, g (x i) := .sum fun i _ => h.comp (measurable_pi_apply i)
lemma uncert {g : Space → ℝ} (h : Bd g) (p q s : ℝ) (φ : D1) (ψ : D Cf) :
    p^2*(2*s*(gm univ ψ (ml h (ml h φ)) φ - gm univ ψ (ml h φ) (ml h φ)) - s^2 * ip (Ao univ (ml h φ) φ ψ) (Ao univ (ml h φ) φ ψ)) ≤ ∫ x, (p * ∑ i, g (x i) - q)^2 * ψ x^2 := by
  have b := ((Bd.const p).mul h.S).add (.const (-q))
  --> b : Bd fun x => p * ∑ i, g (x i) + -q
  have k : ∀ u, ip (ml b ψ) (Ao univ u φ ψ) = p * (gm univ ψ (ml h u) φ - gm univ ψ u (ml h φ)) := by
    intro u; rw [Ao, map_sub, ipc _ (G univ φ u ψ), Gadj]; unfold gm G; lin
    --> u : ↥D1
    --> ⊢ ∑ x, (ip (ml b ψ)) ((E x u φ) ψ) - ∑ x, (ip ψ) ((E x u φ) (ml b ψ)) = p * (∑ x, (ip ψ) ((E x (ml h u) φ) ψ) - ∑ x, (ip ψ) ((E x u (ml h φ)) ψ))
    simp only [← sum_sub_distrib]; rw [mul_sum]; refine sum_congr rfl fun i _ => ?_
    --> i : Fin 8;  x✝ : i ∈ univ
    --> ⊢ (ip (ml b ψ)) ((E i u φ) ψ) - (ip ψ) ((E i u φ) (ml b ψ)) = p * ((ip ψ) ((E i (ml h u) φ) ψ) - (ip ψ) ((E i u (ml h φ)) ψ))
    refine ((hip _ _).sub (hip _ _)).2.symm.trans ((((hip _ _).sub (hip _ _)).mul p).cg (fun x => ?_) rfl).2
    --> x : Cf
    --> ⊢ p * (↑ψ x * ↑((E i (ml h u) φ) ψ) x - ↑ψ x * ↑((E i u (ml h φ)) ψ) x) = ↑(ml b ψ) x * ↑((E i u φ) ψ) x - ↑ψ x * ↑((E i u φ) (ml b ψ)) x
    have : ∫ y, φ y * ml b ψ (update x i y) = _ := ((((hi0 (sli (ml h φ) ψ x i)).mul p).add ((hi0 (sli φ ψ x i)).mul (p*(∑ j, g (x j) - g (x i))-q))).cg (fun y => by
      --> y : Space
      --> ⊢ p * (↑(ml h φ) y * ↑ψ (update x i y)) + (p * (∑ j, g (x j) - g (x i)) - q) * (↑φ y * ↑ψ (update x i y)) = ↑φ y * ↑(ml b ψ) (update x i y)
      simp only [ml]; rw [Fin.sum_univ_succAbove _ i, Fin.sum_univ_succAbove _ i]; simp; ring) rfl).2
    --> this : ∫ (y : Space), ↑φ y * ↑(ml b ψ) (update x i y) = (p * ∫ (x_1 : Space), ↑(ml h φ) x_1 * ↑ψ (update x i x_1)) + (p * (∑ j, g (x j) - g (x i)) - q) * ∫ (x_1 : Space), ↑φ x_1 * ↑ψ (update x i x_1)
    simp only [Ed]; rw [this]; simp only [ml]; /-> ⊢ p * (↑ψ x * (g (x i) * ↑u (x i) * ∫ (y : Space), ↑φ y * ↑ψ (update x i y)) - ↑ψ x * (↑u (x i) * ∫ (y : Space), g y * ↑φ y * ↑ψ (update x i y))) = (p * ∑ i, g (x i) + -q) * ↑ψ x * (↑u (x i) * ∫ (y : Space), ↑φ y * ↑ψ (update x i y)) - ↑ψ x * (↑u (x i) * ((p * ∫ (y : Space), g y * ↑φ y * ↑ψ (update x i y)) + (p * (∑ i, g (x i) - g (x i)) - q) * ∫ (y : Space), ↑φ y * ↑ψ (update x i y))) -/ ring
  have e : ∫ x, (p * ∑ i, g (x i) - q)^2 * ψ x^2 = ip (ml b ψ) (ml b ψ) := by
    rw [ipd]; congr 1; ext x; simp only [ml]; /-> x : Cf  ⊢ (p * ∑ i, g (x i) - q) ^ 2 * ↑ψ x ^ 2 = (p * ∑ i, g (x i) + -q) * ↑ψ x * ((p * ∑ i, g (x i) + -q) * ↑ψ x) -/ ring
  have := ipp (ml b ψ - (s*p) • Ao univ (ml h φ) φ ψ); lin at this
  --> this : 0 ≤ (ip (ml b ψ)) (ml b ψ) - s * p * (ip (Ao univ (ml h φ) φ ψ)) (ml b ψ) - s * p * ((ip (ml b ψ)) (Ao univ (ml h φ) φ ψ) - s * p * (ip (Ao univ (ml h φ) φ ψ)) (Ao univ (ml h φ) φ ψ))
  rw [ipc (Ao ..) (ml b ψ), k] at this; /-> this : 0 ≤ (ip (ml b ψ)) (ml b ψ) - s * p * (p * (gm univ ψ (ml h (ml h φ)) φ - gm univ ψ (ml h φ) (ml h φ))) - s * p * (p * (gm univ ψ (ml h (ml h φ)) φ - gm univ ψ (ml h φ) (ml h φ)) - …) -/ linarith

end Pf
end
noncomputable section
open MeasureTheory Finset Real Function
set_option maxHeartbeats 1000000 set_option maxRecDepth 10000 namespace Pf
section
variable {X : Type} [NormedAddCommGroup X] [NormedSpace ℝ X] [MeasureSpace X]
variable (X) in
def H : Submodule ℝ (X → ℝ) where
  carrier := {f | ContDiff ℝ (⊤:ℕ∞) f ∧ f ∈ D X ∧ ∀ v, (fun x => fderiv ℝ f x v) ∈ D X}
  zero_mem' := ⟨contDiff_const, zero_mem _, fun v => by simp; /-> ⊢ (fun x => 0) ∈ D X -/ exact zero_mem _⟩
  add_mem' a b := ⟨a.1.add b.1, add_mem a.2.1 b.2.1, fun v => by
    --> ⊢ (fun x => (fderiv ℝ (a✝ + b✝) x) v) ∈ D X
    simp only [fderiv_add (a.1.differentiable (by simp) _) (b.1.differentiable (by simp) _)]; /-> ⊢ (fun x => (fderiv ℝ a✝ x + fderiv ℝ b✝ x) v) ∈ D X -/ exact add_mem (a.2.2 v) (b.2.2 v)⟩
  smul_mem' c _ a := ⟨a.1.const_smul c, (D X).smul_mem c a.2.1, fun v => by
    --> ⊢ (fun x => (fderiv ℝ (c • x✝) x) v) ∈ D X
    simp only [fderiv_const_smul (a.1.differentiable (by simp) _)]; /-> ⊢ (fun x => (c • fderiv ℝ x✝ x) v) ∈ D X -/ exact (D X).smul_mem c (a.2.2 v)⟩
lemma Hdf {f} (h : f ∈ H X) : Differentiable ℝ f := h.1.differentiable (by simp)
lemma Hcs [BorelSpace X] [IsFiniteMeasureOnCompacts (volume : Measure X)] {f : X → ℝ} (h : ContDiff ℝ (⊤:ℕ∞) f) (k : HasCompactSupport f) : f ∈ H X := by
  have : ∀ f : X → ℝ, Continuous f → HasCompactSupport f → f ∈ D X := fun f a b => ⟨⟨a.measurable, a.bounded_above_of_compact_support b⟩, a.integrable_of_hasCompactSupport b⟩
  exact ⟨h, this _ h.continuous k, fun v => this _ ((h.continuous_fderiv (by simp)).clm_apply continuous_const) (k.fderiv_apply ℝ v)⟩
lemma isq {f} (h : f ∈ D X) : Integrable fun x => f x^2 := by simpa only [sq] using h.1.int h.2
lemma fdl {f : X → ℝ} {x v d} (h : DifferentiableAt ℝ f x) (k : HasDerivAt (fun t : ℝ => f (x + t • v)) d 0) : fderiv ℝ f x v = d :=
  HasDerivAt.unique (h.hasFDerivAt.hasLineDerivAt v) k
end
abbrev ev (d : Fin 3) : Space := EuclideanSpace.single d 1
def pd (d : Fin 3) (f : Space → ℝ) (x : Space) := fderiv ℝ f x (ev d)
def T (f : Space → ℝ) := ∫ x, ∑ d, pd d f x^2
lemma hT {f} (h : f ∈ H Space) : HI (fun x => ∑ d, pd d f x^2) (T f) := hi0 (integrable_finset_sum _ fun d _ => isq (h.2.2 _))
lemma nsq (x c : Space) : ‖x-c‖^2 = ∑ d, (x d - c d)^2 := by simp [EuclideanSpace.norm_sq_eq]
lemma csq (x c : Space) (d) : (x d - c d)^2 ≤ ‖x-c‖^2 := by rw [nsq]; exact single_le_sum (f:=fun d => (x d - c d)^2) (fun _ _ => sq_nonneg _) (mem_univ d)
lemma dco (x c : Space) (d k) : HasDerivAt (fun t : ℝ => (x + t • ev d) k - c k) (if k = d then 1 else 0) 0 := by
  exact ((((hasDerivAt_id' (0:ℝ)).mul_const (ev d k)).const_add (x k)).sub_const (c k)).congr_deriv (by simp)
lemma dns (x c : Space) (d) : HasDerivAt (fun t : ℝ => ‖x + t • ev d - c‖^2) (2*(x d - c d)) 0 := by
  simp only [nsq]; exact (HasDerivAt.fun_sum fun k _ => (dco x c d k).fun_pow 2).congr_deriv (by simp)
lemma ibp {f g : Space → ℝ} (d) (a : Differentiable ℝ f) (b : Differentiable ℝ g) (c : Bd f) (c' : Bd (pd d f)) (e : Integrable g) (e' : Integrable (pd d g)) :
    HI (fun x => f x * pd d g x + pd d f x * g x) 0 := by
  refine ((hi0 (c.int e')).add (hi0 (c'.int e))).cg (fun _ => rfl) (eq_neg_iff_add_eq_zero.1 ?_)
  --> ⊢ ∫ (x : Space), f x * pd d g x = -∫ (x : Space), pd d f x * g x
  exact integral_mul_fderiv_eq_neg_fderiv_mul_of_integrable (c'.int e) (c.int e') (c.int e) (fun x _ => a x) (fun x _ => b x)
lemma hardy0 {f} (h : f ∈ H Space) (c : Space) {e : ℝ} (he : 0 < e) : ∃ v, HI (fun x => 1/(‖x-c‖^2+e) * f x^2) v ∧ v ≤ 4*T f := by
  have p : ∀ x : Space, 0 < ‖x-c‖^2+e := fun x => by positivity
  have b : Bd fun x => 1/(‖x-c‖^2+e) := ⟨by fun_prop, 1/e, fun x => by rw [norm_of_nonneg (by positivity)]; /-> x : Space  ⊢ (fun x => 1 / (‖x - c‖ ^ 2 + e)) x ≤ 1 / e -/ exact one_div_le_one_div_of_le he (by nlinarith)⟩
  let F (d) (x : Space) := (x d - c d)/(‖x-c‖^2+e)
  have bF : ∀ d, Bd (F d) := fun d => ⟨by fun_prop, 1+1/e, fun x => by
    --> d : Fin 3;  x : Space  ⊢ ‖F d x‖ ≤ 1 + 1 / e
    simp only [F]; rw [norm_div, norm_of_nonneg (p x).le, div_le_iff₀ (p x), norm_eq_abs]
    --> ⊢ |x.ofLp d - c.ofLp d| ≤ (1 + 1 / e) * (‖x - c‖ ^ 2 + e)
    have : 0 ≤ 1/e*‖x-c‖^2 := by positivity
    nlinarith [csq x c d, sq_abs (x d - c d), sq_nonneg (|x d - c d| -1), one_div_mul_cancel he.ne']⟩
  have df := Hdf h
  --> df : Differentiable ℝ f
  have dF : ∀ d, Differentiable ℝ (F d) := fun d => by
    --> d : Fin 3  ⊢ Differentiable ℝ (F d)
    simp only [F, div_eq_mul_inv]
    --> ⊢ Differentiable ℝ fun x => (x.ofLp d - c.ofLp d) * (‖x - c‖ ^ 2 + e)⁻¹
    exact Differentiable.mul (by fun_prop) ((((differentiable_id.sub_const c).norm_sq ℝ).add_const e).inv fun x => (p x).ne')
  have e1 : ∀ d, pd d (F d) = fun x => 1/(‖x-c‖^2+e) + (-2)*(F d x*F d x) := fun d => funext fun x => fdl (dF d x) (((dco x c d d).div ((dns x c d).add_const e) (p _).ne').congr_deriv (by have := p x; simp [F]; field_simp; /-> d : Fin 3;  x : Space;  this : 0 < ‖x - c‖ ^ 2 + e  ⊢ ‖x - c‖ ^ 2 + e - (x.ofLp d - c.ofLp d) ^ 2 * 2 = ‖x - c‖ ^ 2 + e + -((x.ofLp d - c.ofLp d) ^ 2 * 2) -/ ring))
  have e2 : ∀ d, pd d (fun x => f x^2) = fun x => 2*(f x*pd d f x) := fun d => funext fun x => by
    --> d : Fin 3;  x : Space  ⊢ pd d (fun x => f x ^ 2) x = 2 * (f x * pd d f x)
    simp [pd, ((df x).hasFDerivAt.pow 2).fderiv, mul_assoc]
  have k := HI.sum univ fun d _ => ibp (g:=fun x => f x^2) d (dF d) (df.pow 2) (bF d) (by rw [e1]; exact b.add ((Bd.const _).mul ((bF d).mul (bF d)))) (isq h.2.1) (by rw [e2]; /-> d : Fin 3;  x✝ : d ∈ univ  ⊢ Integrable (fun x => 2 * (f x * pd d f x)) volume -/ exact (h.2.1.1.int (h.2.2 _).2).const_mul 2)
  --> k : HI (fun x => ∑ i, (F i x * pd i (fun x => f x ^ 2) x + pd i (F i) x * f x ^ 2)) (∑ i, 0)
  have i := hi0 (b.int (isq h.2.1))
  --> i : HI (fun x => 1 / (‖x - c‖ ^ 2 + e) * f x ^ 2) (∫ (x : Space), 1 / (‖x - c‖ ^ 2 + e) * f x ^ 2)
  refine ⟨_,i,(i.le (((hT h).mul 4).add (k.mul 2)) fun x => ?_).trans (by simp)⟩
  --> x : Space
  --> ⊢ 1 / (‖x - c‖ ^ 2 + e) * f x ^ 2 ≤ 4 * ∑ d, pd d f x ^ 2 + 2 * ∑ i, (F i x * pd i (fun x => f x ^ 2) x + pd i (F i) x * f x ^ 2)
  have : ∑ d, F d x^2 ≤ 1/(‖x-c‖^2+e) := by
    simp only [F, div_pow, ← sum_div, ← nsq]; have := p x; field_simp; /-> this : 0 < ‖x - c‖ ^ 2 + e  ⊢ ‖x - c‖ ^ 2 ≤ ‖x - c‖ ^ 2 + e -/ linarith
  have := mul_le_mul_of_nonneg_right this (sq_nonneg (f x))
  --> this : (∑ d, F d x ^ 2) * f x ^ 2 ≤ 1 / (‖x - c‖ ^ 2 + e) * f x ^ 2
  have q : 0 ≤ ∑ d, (2*pd d f x + F d x*f x)^2 := by positivity
  simp only [e1,e2,Fin.sum_univ_three] at this q ⊢; linarith
lemma hardy {f} (h : f ∈ H Space) (c : Space) : Integrable (fun x => 1/‖x-c‖^2 * f x^2) ∧ ∫ x, 1/‖x-c‖^2 * f x^2 ≤ 4*T f := by
  have m := h.2.1.1.1
  --> m : Measurable f
  have k : ∫⁻ x, ENNReal.ofReal (1/‖x-c‖^2 * f x^2) ≤ ENNReal.ofReal (4*T f) := by
    refine le_of_tendsto' (lintegral_tendsto_of_tendsto_of_monotone (f:=fun n x => ENNReal.ofReal (1/(‖x-c‖^2+1/((n:ℝ)+1)) * f x^2)) (fun n => by fun_prop) (.of_forall fun x a b l => by dsimp only; gcongr) ?_) fun n => ?_
    --> ⊢ ∀ᵐ (x : Space), Filter.Tendsto (fun n => ENNReal.ofReal (1 / (‖x - c‖ ^ 2 + 1 / (↑n + 1)) * f x ^ 2)) Filter.atTop (nhds (ENNReal.ofReal (1 / ‖x - c‖ ^ 2 * f x ^ 2)))
    · filter_upwards [Measure.ae_ne volume c] with x hx
      --> x : Space;  hx : x ≠ c
      refine ENNReal.tendsto_ofReal ((tendsto_const_nhds.div ?_ (by simpa [sub_eq_zero])).mul_const _)
      --> ⊢ Filter.Tendsto (fun n => ‖x - c‖ ^ 2 + 1 / (↑n + 1)) Filter.atTop (nhds (‖x - c‖ ^ 2))
      simpa using tendsto_one_div_add_atTop_nhds_zero_nat.const_add (‖x-c‖^2)
    --> n : ℕ
    --> ⊢ ∫⁻ (x : Space), ENNReal.ofReal (1 / (‖x - c‖ ^ 2 + 1 / (↑n + 1)) * f x ^ 2) ≤ ENNReal.ofReal (4 * T f)
    · obtain ⟨v,a,b⟩ := hardy0 h c (e:=1/((n:ℝ)+1)) (by positivity)
      --> v : ℝ;  a : HI (fun x => 1 / (‖x - c‖ ^ 2 + 1 / (↑n + 1)) * f x ^ 2) v;  b : v ≤ 4 * T f
      rw [← ofReal_integral_eq_lintegral_ofReal a.1 (.of_forall fun x => by dsimp; positivity), a.2]; /-> ⊢ ENNReal.ofReal v ≤ ENNReal.ofReal (4 * T f) -/ gcongr
  have p : 0 ≤ᵐ[volume] fun x => 1/‖x-c‖^2 * f x^2 := .of_forall fun x => by dsimp; /-> x : Space  ⊢ 0 ≤ 1 / ‖x - c‖ ^ 2 * f x ^ 2 -/ positivity
  have q : AEStronglyMeasurable fun x => 1/‖x-c‖^2 * f x^2 := Measurable.aestronglyMeasurable (by fun_prop)
  refine ⟨⟨q, (hasFiniteIntegral_iff_ofReal p).2 (k.trans_lt ENNReal.ofReal_lt_top)⟩, ?_⟩
  --> ⊢ ∫ (x : Space), 1 / ‖x - c‖ ^ 2 * f x ^ 2 ≤ 4 * T f
  rw [integral_eq_lintegral_of_nonneg_ae p q]; /-> ⊢ (∫⁻ (a : Space), ENNReal.ofReal (1 / ‖a - c‖ ^ 2 * f a ^ 2)).toReal ≤ 4 * T f -/ exact ENNReal.toReal_le_of_le_ofReal (by unfold T; positivity) k
def TK (ψ : Cf → ℝ) (i : Fin 8) := ∫ x, ∑ d, fderiv ℝ ψ x (Pi.single i (ev d))^2
lemma hTK {ψ} (h : ψ ∈ H Cf) (i) : HI (fun x => ∑ d, fderiv ℝ ψ x (Pi.single i (ev d))^2) (TK ψ i) := hi0 (integrable_finset_sum _ fun d _ => isq (h.2.2 _))
lemma aene (i : Fin 8) (c : Cf → Space) (m : Measurable c) (hc : ∀ x y, c (update x i y) = c x) : ∀ᵐ x : Cf, 0 < ‖x i - c x‖ := by
  have : ∀ᵐ p : Space × (Fin 7 → Space), p.1 ≠ c (ins i p.2) := by
    have mi : Measurable (ins i) := Continuous.measurable (by unfold ins; /-> ⊢ Continuous fun r => i.insertNth 0 r -/ fun_prop)
    have ms : MeasurableSet {p : Space × (Fin 7 → Space) | p.1 ≠ c (ins i p.2)} := (measurableSet_eq_fun measurable_fst (m.comp (mi.comp measurable_snd))).compl
    exact (Measure.ae_prod_iff_ae_ae ms).2 ((Measure.ae_ae_comm (p:=fun y r => y ≠ c (ins i r)) ms).2 (.of_forall fun r => Measure.ae_ne _ _))
  filter_upwards [(volume_preserving_piFinSuccAbove (fun _ : Fin 8 => Space) i).quasiMeasurePreserving.ae this] with x hx
  --> x : Cf
  --> hx : ((MeasurableEquiv.piFinSuccAbove (fun x => Space) i) x).1 ≠ c (ins i ((MeasurableEquiv.piFinSuccAbove (fun x => Space) i) x).2)
  simpa [ins, Fin.insertNthEquiv, hc, sub_eq_zero] using hx
section
variable {ψ : Cf → ℝ} (h : ContDiff ℝ (⊤:ℕ∞) ψ) (k : HasCompactSupport ψ)
include h k
lemma slH (x i) : (fun y => ψ (update x i y)) ∈ H Space := Hcs (h.comp (contDiff_update _ x i)) (k.comp_isClosedEmbedding (isClosedEmbedding_update x i))
lemma slT (i) : HI (fun r => T fun y => ψ (update (ins i r) i y)) (TK ψ i) := by
  refine ((hTK (Hcs h k) i).sl i).cg (fun r => ?_) rfl
  --> r : Fin 7 → Space
  --> ⊢ ∫ (y : Space), ∑ d, (fderiv ℝ ψ (update (ins i r) i y)) (Pi.single i (ev d)) ^ 2 = T fun y => ψ (update (ins i r) i y)
  unfold T pd; congr! 4 with y d
  --> y : Space;  d : Fin 3;  a✝ : d ∈ univ  ⊢ … = (fderiv ℝ (fun y => ψ (update (ins i r) i y)) y) (ev d)
  erw [((Hdf (Hcs h k) _).hasFDerivAt.comp y (hasFDerivAt_update (ins i r) (i:=i) y)).fderiv]
  --> ⊢ … = (fderiv ℝ ψ (update (ins i r) i y) ∘SL ContinuousLinearMap.pi (Pi.single i (ContinuousLinearMap.id ℝ Space))) (ev d)
  simp only [ContinuousLinearMap.comp_apply]; congr 1; funext j; by_cases e : j = i
  --> j : Fin 8;  e : j = i
  --> ⊢ Pi.single i (ev d) j = (ContinuousLinearMap.pi (Pi.single i (ContinuousLinearMap.id ℝ Space))) (ev d) j
  · subst e; /-> ⊢ Pi.single j (ev d) j = (ContinuousLinearMap.pi (Pi.single j (ContinuousLinearMap.id ℝ Space))) (ev d) j -/ simp
  --> j : Fin 8;  e : ¬j = i
  --> ⊢ Pi.single i (ev d) j = (ContinuousLinearMap.pi (Pi.single i (ContinuousLinearMap.id ℝ Space))) (ev d) j
  · simp [e]
lemma hardyN (i : Fin 8) (c : Cf → Space) (m : Measurable c) (hc : ∀ x y, c (update x i y) = c x) : ∃ v, HI (fun x => 1/‖x i-c x‖^2 * ψ x^2) v ∧ v ≤ 4*TK ψ i := by
  have mp := h.continuous.measurable
  --> mp : Measurable ψ
  let F (x : Cf) := 1/‖x i-c x‖^2 * ψ x^2
  have mF : Measurable F := by fun_prop
  have p : ∀ x, 0 ≤ F x := fun x => by positivity
  have a : ∀ r, Integrable (fun y => F (update (ins i r) i y)) ∧ ∫ y, F (update (ins i r) i y) ≤ 4*T fun y => ψ (update (ins i r) i y) := fun r => by
    --> r : Fin 7 → Space
    --> ⊢ Integrable (fun y => F (update (ins i r) i y)) volume ∧ ∫ (y : Space), F (update (ins i r) i y) ≤ 4 * T fun y => ψ (update (ins i r) i y)
    simp only [F,hc,update_self]; /-> ⊢ Integrable (fun y => 1 / ‖y - c (ins i r)‖ ^ 2 * ψ (update (ins i r) i y) ^ 2) volume ∧ ∫ (y : Space), 1 / ‖y - c (ins i r)‖ ^ 2 * ψ (update (ins i r) i y) ^ 2 ≤ … -/ exact hardy (slH h k _ _) _
  have : Integrable F := by
    have m := (volume_preserving_piFinSuccAbove (fun _ : Fin 8 => Space) i).symm
    --> m : MeasurePreserving (⇑(MeasurableEquiv.piFinSuccAbove (fun x => Space) i).symm) volume volume
    rw [← m.integrable_comp mF.aestronglyMeasurable]
    --> ⊢ Integrable (F ∘ ⇑(MeasurableEquiv.piFinSuccAbove (fun x => Space) i).symm) volume
    have q := (mF.comp m.measurable).aestronglyMeasurable (μ:=volume.prod volume)
    --> q : AEStronglyMeasurable (F ∘ ⇑(MeasurableEquiv.piFinSuccAbove (fun x => Space) i).symm) (volume.prod volume)
    have e : ∀ y r, (MeasurableEquiv.piFinSuccAbove (fun _ : Fin 8 => Space) i).symm (y,r) = update (ins i r) i y := by simp [ins, Fin.insertNthEquiv]
    --> e : ∀ (y : Space) (r : Fin 7 → Space), (MeasurableEquiv.piFinSuccAbove (fun x => Space) i).symm (y, r) = update (ins i r) i y
    refine (integrable_prod_iff' q).2 ⟨.of_forall fun r => ?_, ((slT h k i).mul 4).1.mono' q.prod_swap.norm.integral_prod_right' (.of_forall fun r => ?_)⟩
    --> r : Fin 7 → Space
    --> ⊢ Integrable (fun x => (F ∘ ⇑(MeasurableEquiv.piFinSuccAbove (fun x => Space) i).symm) (x, r)) volume
    · exact (a r).1.congr (.of_forall fun y => congrArg F (e y r).symm)
    --> r : Fin 7 → Space  ⊢ ‖∫ (x : Space), ‖… (x, r)‖‖ ≤ 4 * T fun y => ψ (update (ins i r) i y)
    · simp only [comp,e,norm_of_nonneg (p _)]; rw [norm_of_nonneg (integral_nonneg fun _ => p _)]; /-> ⊢ ∫ (x : Space), F (… (x, r)) ≤ … -/ exact (integral_congr_ae (.of_forall fun y => congrArg F (e y r))).trans_le (a r).2
  exact ⟨_,hi0 this, ((hi0 this).sl i).le ((slT h k i).mul 4) fun r => (a r).2⟩
lemma coulI (i : Fin 8) (c : Cf → Space) (m : Measurable c) (hc : ∀ x y, c (update x i y) = c x) : Integrable (fun x => 1/‖x i-c x‖ * ψ x^2) := by
  obtain ⟨v,a,_⟩ := hardyN h k i c m hc
  --> v : ℝ;  a : HI (fun x => 1 / ‖x i - c x‖ ^ 2 * ψ x ^ 2) v;  right✝ : v ≤ 4 * TK ψ i
  have mp := h.continuous.measurable
  --> mp : Measurable ψ
  refine (a.1.add (isq (Hcs h k).2.1)).mono' (Measurable.aestronglyMeasurable (by fun_prop)) (.of_forall fun x => ?_)
  --> x : Cf
  --> ⊢ ‖1 / ‖x i - c x‖ * ψ x ^ 2‖ ≤ ((fun x => 1 / ‖x i - c x‖ ^ 2 * ψ x ^ 2) + fun x => ψ x ^ 2) x
  rw [norm_of_nonneg (by positivity), Pi.add_apply, ← one_div_pow]
  --> ⊢ 1 / ‖x i - c x‖ * ψ x ^ 2 ≤ (1 / ‖x i - c x‖) ^ 2 * ψ x ^ 2 + ψ x ^ 2
  nlinarith [sq_nonneg ((1/‖x i-c x‖-1/2)*ψ x), sq_nonneg (ψ x)]
lemma coulB (i : Fin 8) (c : Cf → Space) (m : Measurable c) (hc : ∀ x y, c (update x i y) = c x) {W : Cf → ℝ} {a d v : ℝ} (hd : 0 ≤ d) (w : HI (fun x => W x * ψ x^2) v)
    (l : ∀ x, 0 < ‖x i-c x‖ → 0 ≤ W x + (a/‖x i-c x‖+d/‖x i-c x‖^2)) : 0 ≤ v + a*(∫ x, 1/‖x i-c x‖ * ψ x^2) + 4*d*TK ψ i := by
  obtain ⟨u,p,q⟩ := hardyN h k i c m hc
  --> u : ℝ;  p : HI (fun x => 1 / ‖x i - c x‖ ^ 2 * ψ x ^ 2) u;  q : u ≤ 4 * TK ψ i
  have := (p.mul 0).ale ((w.add ((hi0 (coulI h k i c m hc)).mul a)).add (p.mul d)) ((aene i c m hc).mono fun x hx => by
    --> x : Cf;  hx : 0 < ‖x i - c x‖
    --> ⊢ 0 * (1 / ‖x i - c x‖ ^ 2 * ψ x ^ 2) ≤ W x * ψ x ^ 2 + a * (1 / ‖x i - c x‖ * ψ x ^ 2) + d * (1 / ‖x i - c x‖ ^ 2 * ψ x ^ 2)
    refine (zero_mul _).trans_le ((mul_nonneg (l x hx) (sq_nonneg (ψ x))).trans_eq (by ring)))
  --> this : 0 * u ≤ (v + a * ∫ (x : Cf), 1 / ‖x i - c x‖ * ψ x ^ 2) + d * u
  nlinarith
end

end Pf
end
noncomputable section
open MeasureTheory Finset Real Function
set_option maxHeartbeats 1000000 set_option maxRecDepth 10000 namespace Pf
def av (a b : ℝ) (f : ℝ → ℝ) := (∫ t in Set.Icc a b, f t)/(b-a)
lemma ave {a b} (h : a<b) (f) : av a b f = (∫ t in a..b, f t)/(b-a) := by rw [av,integral_Icc_eq_integral_Ioc,intervalIntegral.integral_of_le h.le]
macro "ii" : tactic => `(tactic| (apply Continuous.intervalIntegrable; fun_prop))
section
variable {f g : ℝ → ℝ} (hf : ∀ t, HasDerivAt f (g t) t) (cg : Continuous g) {a b : ℝ} (h : a<b)
include hf cg h
lemma half (k e : ℝ) (c : ∀ t ∈ Set.Icc a b, |k*(t-e)| ≤ 3/2) (z : e=a ∧ f b=0 ∨ e=b ∧ f a=0) : ∫ t in a..b, (k^2*f t^2-g t^2) ≤ 0 := by
  have cf : Continuous f := continuous_iff_continuousAt.2 fun t => (hf t).continuousAt
  have d : ∀ t ∈ Set.Icc a b, HasDerivAt (fun t => k*tan (k*(t-e))*f t^2) (k^2*f t^2-g t^2+(k*tan (k*(t-e))*f t+g t)^2) t := fun t m => by
    --> t : ℝ;  m : t ∈ Set.Icc a b
    --> ⊢ HasDerivAt (fun t => k * tan (k * (t - e)) * f t ^ 2) (k ^ 2 * f t ^ 2 - g t ^ 2 + (k * tan (k * (t - e)) * f t + g t) ^ 2) t
    have q := abs_le.1 (c t m)
    --> q : -(3 / 2) ≤ k * (t - e) ∧ k * (t - e) ≤ 3 / 2
    have p : cos (k*(t-e)) ≠ 0 := (cos_pos_of_mem_Ioo ⟨by linarith [pi_gt_three],by linarith [pi_gt_three]⟩).ne'
    refine ((((hasDerivAt_tan p).comp t (((hasDerivAt_id' t).sub_const e).const_mul k)).const_mul k).mul ((hf t).fun_pow 2)).congr_deriv ?_
    --> ⊢ k * (1 / cos (k * (t - e)) ^ 2 * (k * 1)) * f t ^ 2 + k * (tan ∘ fun y => k * (y - e)) t * (↑2 * f t ^ (2 - 1) * g t) = k ^ 2 * f t ^ 2 - g t ^ 2 + …
    rw [← inv_one_add_tan_sq p]; simp; /-> ⊢ k * ((1 + tan (k * (t - e)) ^ 2) * k) * f t ^ 2 + k * tan (k * (t - e)) * (2 * f t * g t) = … -/ ring
  refine (intervalIntegral.integral_le_sub_of_hasDeriv_right_of_le h.le (fun t m => (d t m).continuousAt.continuousWithinAt) (fun t m => (d t (Set.Ioo_subset_Icc_self m)).hasDerivWithinAt) (Continuous.integrableOn_Icc (by fun_prop)) (fun t _ => le_add_of_nonneg_right (sq_nonneg _))).trans ?_
  --> ⊢ k * tan (k * (b - e)) * f b ^ 2 - k * tan (k * (a - e)) * f a ^ 2 ≤ 0
  rcases z with ⟨p,q⟩ | ⟨p,q⟩ <;> simp [p,q]
lemma poin : av a b (fun t => f t*f t)-av a b f*av a b f ≤ (b-a)^2/9*av a b fun t => g t*g t := by
  have cf : Continuous f := continuous_iff_continuousAt.2 fun t => (hf t).continuousAt
  have p := sub_pos.2 h
  --> p : 0 < b - a
  have d := fun t => (hf t).sub_const (f ((a+b)/2))
  --> d : ∀ (t : ℝ), HasDerivAt (fun x => f x - f ((a + b) / 2)) (g t) t
  have := add_nonpos (half d cg (a:=a) (b:=(a+b)/2) (by linarith) (3/(b-a)) a (fun t ⟨u,v⟩ => by rw [abs_le]; constructor <;> field_simp <;> linarith) (by simp)) (half d cg (b:=b) (a:=(a+b)/2) (by linarith) (3/(b-a)) b (fun t ⟨u,v⟩ => by rw [abs_le]; constructor <;> field_simp <;> linarith) (by simp))
  --> this : (∫ (t : ℝ) in a..(a + b) / 2, (3 / (b - a)) ^ 2 * (f t - f ((a + b) / 2)) ^ 2 - g t ^ 2) + ∫ (t : ℝ) in (a + b) / 2..b, (3 / (b - a)) ^ 2 * (f t - f ((a + b) / 2)) ^ 2 - g t ^ 2 ≤ 0
  generalize f ((a+b)/2)=m at this
  --> m : ℝ
  --> this : (∫ (t : ℝ) in a..(a + b) / 2, (3 / (b - a)) ^ 2 * (f t - m) ^ 2 - g t ^ 2) + ∫ (t : ℝ) in (a + b) / 2..b, (3 / (b - a)) ^ 2 * (f t - m) ^ 2 - g t ^ 2 ≤ 0
  rw [intervalIntegral.integral_add_adjacent_intervals (by ii) (by ii),intervalIntegral.integral_sub (by ii) (by ii),intervalIntegral.integral_const_mul] at this
  --> this : ((3 / (b - a)) ^ 2 * ∫ (x : ℝ) in a..b, (f x - m) ^ 2) - ∫ (x : ℝ) in a..b, g x ^ 2 ≤ 0
  simp only [sub_sq (f _)] at this
  --> this : ((3 / (b - a)) ^ 2 * ∫ (x : ℝ) in a..b, f x ^ 2 - 2 * f x * m + m ^ 2) - ∫ (x : ℝ) in a..b, g x ^ 2 ≤ 0
  rw [intervalIntegral.integral_add (by ii) (by ii),intervalIntegral.integral_sub (by ii) (by ii)] at this
  --> this : (3 / (b - a)) ^ 2 * (((∫ (x : ℝ) in a..b, f x ^ 2) - ∫ (x : ℝ) in a..b, 2 * f x * m) + ∫ (x : ℝ) in a..b, m ^ 2) - ∫ (x : ℝ) in a..b, g x ^ 2 ≤ 0
  simp at this; simp only [ave h,← sq]; field_simp at this ⊢
  --> this : 3 ^ 2 * ((∫ (x : ℝ) in a..b, f x ^ 2) - (2 * ∫ (x : ℝ) in a..b, f x) * m + (b - a) * m ^ 2) ≤ (b - a) ^ 2 * ∫ (x : ℝ) in a..b, g x ^ 2
  --> ⊢ (((b - a) * ∫ (x : ℝ) in a..b, f x ^ 2) - (∫ (x : ℝ) in a..b, f x) ^ 2) * 9 ≤ (b - a) ^ 3 * ∫ (x : ℝ) in a..b, g x ^ 2
  nlinarith [mul_le_mul_of_nonneg_left this p.le,sq_nonneg ((∫ t in a..b, f t)-m*(b-a))]
lemma face1 : (av a b f-f a)*(av a b f-f a)+(av a b f-f b)*(av a b f-f b) ≤ (b-a)^2/2*av a b fun t => g t*g t := by
  have cf : Continuous f := continuous_iff_continuousAt.2 fun t => (hf t).continuousAt
  have p := sub_pos.2 h
  --> p : 0 < b - a
  have k : ∀ u v : ℝ, 2*u*((b-a)*f b-∫ t in a..b, f t)+2*v*((b-a)*f a-∫ t in a..b, f t)-(b-a)^3*(u^2+v^2)/2 ≤ ∫ t in a..b, g t^2 := fun u v => by
    --> u v : ℝ
    --> ⊢ 2 * u * ((b - a) * f b - ∫ (t : ℝ) in a..b, f t) + 2 * v * ((b - a) * f a - ∫ (t : ℝ) in a..b, f t) - (b - a) ^ 3 * (u ^ 2 + v ^ 2) / 2 ≤ ∫ (t : ℝ) in a..b, g t ^ 2
    have l := fun t : ℝ => (hasDerivAt_id' t).sub_const a
    --> l : ∀ (t : ℝ), HasDerivAt (fun x => x - a) 1 t
    have d := fun t => (((((l t).const_mul (u+v)).sub_const (v*(b-a))).fun_mul (hf t)).const_mul 2).fun_sub (((((l t).fun_pow 3).const_mul ((u+v)^2/3)).fun_sub (((l t).fun_pow 2).const_mul ((u+v)*v*(b-a)))).fun_add ((l t).const_mul ((v*(b-a))^2)))
    --> d : ∀ (t : ℝ), HasDerivAt (fun i => 2 * (((u + v) * (i - a) - v * (b - a)) * f i) - ((u + v) ^ 2 / 3 * (i - a) ^ 3 - (u + v) * v * (b - a) * (i - a) ^ 2 + (v * (b - a)) ^ 2 * (i - a))) (2 * ((u + v) * 1 * f t + ((u + v) * (t - a) - v * (b - a)) * g t) - ((u + v) ^ 2 / 3 * (↑3 * (t - a) ^ (3 - 1) * 1) - (u + v) * v * (b - a) * (↑2 * (t - a) ^ (2 - 1) * 1) + (v * (b - a)) ^ 2 * 1)) t
    have := intervalIntegral.sub_le_integral_of_hasDeriv_right_of_le (φ:=fun t => 2*(u+v)*f t+g t^2) h.le (fun t _ => (d t).continuousAt.continuousWithinAt) (fun t _ => (d t).hasDerivWithinAt) (Continuous.integrableOn_Icc (by fun_prop)) (fun t _ => by norm_num; /-> t : ℝ;  x✝ : t ∈ Set.Ioo a b  ⊢ 2 * ((u + v) * f t + ((u + v) * (t - a) - v * (b - a)) * g t) ≤ 2 * (u + v) * f t + g t ^ 2 + ((u + v) ^ 2 / 3 * (3 * (t - a) ^ 2) - (u + v) * v * (b - a) * (2 * (t - a)) + (v * (b - a)) ^ 2) -/ linarith [sq_nonneg (g t-(u*(t-a)+v*(t-b)))])
    --> this : 2 * (((u + v) * (b - a) - v * (b - a)) * f b) - ((u + v) ^ 2 / 3 * (b - a) ^ 3 - (u + v) * v * (b - a) * (b - a) ^ 2 + (v * (b - a)) ^ 2 * (b - a)) - (2 * (((u + v) * (a - a) - v * (b - a)) * f a) - ((u + v) ^ 2 / 3 * (a - a) ^ 3 - (u + v) * v * (b - a) * (a - a) ^ 2 + (v * (b - a)) ^ 2 * (a - a))) ≤ ∫ (y : ℝ) in a..b, 2 * (u + v) * f y + g y ^ 2
    rw [intervalIntegral.integral_add (by ii) (by ii),intervalIntegral.integral_const_mul] at this
    --> this : … ≤ (2 * (u + v) * ∫ (x : ℝ) in a..b, f x) + ∫ (x : ℝ) in a..b, g x ^ 2
    linarith [show 0≤(b-a)^3*(u+v)^2 by positivity]
  have := mul_le_mul_of_nonneg_left (k (2*(f b-av a b f)/(b-a)^2) (2*(f a-av a b f)/(b-a)^2)) (half_pos p).le
  --> this : (b - a) / 2 * (2 * (2 * (f b - av a b f) / (b - a) ^ 2) * ((b - a) * f b - ∫ (t : ℝ) in a..b, f t) + 2 * (2 * (f a - av a b f) / (b - a) ^ 2) * ((b - a) * f a - ∫ (t : ℝ) in a..b, f t) - (b - a) ^ 3 * ((2 * (f b - av a b f) / (b - a) ^ 2) ^ 2 + (2 * (f a - av a b f) / (b - a) ^ 2) ^ 2) / 2) ≤ (b - a) / 2 * ∫ (t : ℝ) in a..b, g t ^ 2
  refine le_trans (le_of_eq ?_) (this.trans_eq ?_) <;> simp only [ave h,← sq] <;> field_simp
  --> ⊢ ((∫ (t : ℝ) in a..b, f t) - (b - a) * f a) ^ 2 + ((∫ (t : ℝ) in a..b, f t) - (b - a) * f b) ^ 2 = (((b - a) * f b - ∫ (t : ℝ) in a..b, f t) ^ 2 + ((b - a) * f a - ∫ (t : ℝ) in a..b, f t) ^ 2) * (2 - 1)
  ring
end
abbrev R3 := Fin 3 → ℝ
abbrev CC := C(R3,ℝ)
def Av (a b : ℝ) (d : Fin 3) : CC →ₗ[ℝ] CC where
  toFun f := ⟨fun x => av a b fun t => f (update x d t), (continuous_parametric_integral_of_continuous (by fun_prop) isCompact_Icc).div_const _⟩
  map_add' f g := by
    --> ⊢ { toFun := fun x => av a b fun t => (f + g) (update x d t), continuous_toFun := ⋯ } = { toFun := fun x => av a b fun t => f (update x d t), continuous_toFun := ⋯ } + { toFun := fun x => av a b fun t => g (update x d t), continuous_toFun := ⋯ }
    ext x; simp [av]; /-> x : R3  ⊢ (∫ (t : ℝ) in Set.Icc a b, f (update x d t) + g (update x d t)) / (b - a) = (∫ (t : ℝ) in Set.Icc a b, f (update x d t)) / (b - a) + (∫ (t : ℝ) in Set.Icc a b, g (update x d t)) / (b - a) -/ rw [integral_add,add_div] <;> exact Continuous.integrableOn_Icc (by fun_prop)
  map_smul' c f := by ext x; /-> x : R3  ⊢ { toFun := fun x => av a b fun t => (c • f) (update x d t), continuous_toFun := ⋯ } x = ((RingHom.id ℝ) c • { toFun := fun x => av a b fun t => f (update x d t), continuous_toFun := ⋯ }) x -/ simp [av,integral_const_mul,mul_div_assoc]
lemma Avd (a b d f x) : Av a b d f x = av a b fun t => f (update x d t) := rfl
lemma avc {a b} (h : a<b) (c) : av a b (fun _ => c) = c := by simp [ave h,(sub_pos.2 h).ne']
lemma Avc (a b : R3) (d e f) : Av (a d) (b d) d (Av (a e) (b e) e f) = Av (a e) (b e) e (Av (a d) (b d) d f) := by
  by_cases h : d=e
  --> h : d = e
  · rw [h]
  --> h : ¬d = e
  ext x; simp only [Avd,av,integral_div]; rw [integral_integral_swap,div_right_comm]
  --> x : R3
  --> ⊢ (∫ (y : ℝ) in Set.Icc (a e) (b e), ∫ (x_1 : ℝ) in Set.Icc (a d) (b d), f (update (update x d x_1) e y)) / (b d - a d) / (b e - a e) = (∫ (a_1 : ℝ) in Set.Icc (a e) (b e), ∫ (t : ℝ) in Set.Icc (a d) (b d), f (update (update x e a_1) d t)) / (b d - a d) / (b e - a e)
  · simp only [update_comm h]
  --> x : R3
  --> ⊢ Integrable (uncurry fun a t => f (update (update x d a) e t)) ((volume.restrict (Set.Icc (a d) (b d))).prod (volume.restrict (Set.Icc (a e) (b e))))
  rw [Measure.prod_restrict]; /-> ⊢ Integrable … ((volume.prod volume).restrict (Set.Icc (a d) (b d) ×ˢ Set.Icc (a e) (b e))) -/ exact (Continuous.continuousOn (by fun_prop)).integrableOn_compact (isCompact_Icc.prod isCompact_Icc)
def Mn (a b : R3) : CC →ₗ[ℝ] ℝ where
  toFun f := Av (a 0) (b 0) 0 (Av (a 1) (b 1) 1 (Av (a 2) (b 2) 2 f)) 0
  map_add' := by simp
  map_smul' := by simp
lemma Mnd (a b f) : Mn a b f = Av (a 0) (b 0) 0 (Av (a 1) (b 1) 1 (Av (a 2) (b 2) 2 f)) 0 := rfl
lemma up3 (x : R3) (r s t) : update (update (update x 0 r) 1 s) 2 t = ![r,s,t] := by ext i; /-> i : Fin 3  ⊢ update (update (update x 0 r) 1 s) 2 t i = ![r, s, t] i -/ fin_cases i <;> simp
def Fc (d : Fin 3) (e : ℝ) (f : CC) : CC := ⟨fun x => f (update x d e),by fun_prop⟩
def bx (a b : R3) := Set.univ.pi fun d => Set.Ioc (a d) (b d)
lemma bxm (a b) : MeasurableSet (bx a b) := .univ_pi fun _ => measurableSet_Ioc
section
variable {a b : R3} (h : ∀ d, a d<b d)
include h
lemma Mni (f : CC) : ∫ x in bx a b, f x = (∏ d, (b d-a d))*Mn a b f := by
  let ν (d) := volume.restrict (Set.Icc (a d) (b d))
  have m := (measurePreserving_piFinSuccAbove ν 0).symm
  --> m : MeasurePreserving (⇑(MeasurableEquiv.piFinSuccAbove (fun i => ℝ) 0).symm) ((ν 0).prod (Measure.pi fun j => ν (Fin.succAbove 0 j))) (Measure.pi ν)
  have n := (measurePreserving_piFinTwo fun j => ν (Fin.succAbove 0 j)).symm
  --> n : MeasurePreserving (⇑(MeasurableEquiv.piFinTwo fun j => ℝ).symm) ((ν (Fin.succAbove 0 0)).prod (ν (Fin.succAbove 0 1))) (Measure.pi fun j => ν (Fin.succAbove 0 j))
  have e : volume.restrict (bx a b) = Measure.pi ν := by rw [bx,volume_pi,Measure.restrict_pi_pi]; /-> ⊢ (Measure.pi fun i => volume.restrict (Set.Ioc (a i) (b i))) = Measure.pi ν -/ simp only [ν,Measure.restrict_congr_set Ioc_ae_eq_Icc]
  have i : Integrable f (Measure.pi ν) := by rw [← e]; /-> ⊢ Integrable (⇑f) (volume.restrict (bx a b)) -/ exact (f.continuous.integrableOn_Icc (a:=a) (b:=b)).mono_set fun x k => ⟨fun d => (k d trivial).1.le,fun d => (k d trivial).2⟩
  have : ∫ x in bx a b, f x = ∫ r, ∫ s, ∫ t, f ![r,s,t] ∂ν 2 ∂ν 1 ∂ν 0 := by
    rw [e,← m.integral_comp']; refine (integral_prod _ (m.integrable_comp_of_integrable i)).trans ?_
    --> ⊢ ∫ (x : ℝ), ∫ (y : Fin 2 → ℝ), (⇑f ∘ ⇑(MeasurableEquiv.piFinSuccAbove (fun i => ℝ) 0).symm) (x, y) ∂Measure.pi fun j => ν (Fin.succAbove 0 j) ∂ν 0 = …
    congr 1; ext r; rw [← n.integral_comp',integral_integral]
    --> r : ℝ
    --> ⊢ ∫ (x : ℝ × ℝ), … (r, (MeasurableEquiv.piFinTwo fun j => ℝ).symm x) ∂(ν (Fin.succAbove 0 0)).prod (ν (Fin.succAbove 0 1)) = ∫ (z : ℝ × ℝ), f ![r, z.1, z.2] ∂(ν 1).prod (ν 2)
    · congr 1; ext p; refine congrArg f ?_; ext d; /-> p : ℝ × ℝ;  d : Fin (2 + 1)  ⊢ … (r, … p) d = ![r, p.1, p.2] d -/ fin_cases d <;> rfl
    --> r : ℝ  ⊢ Integrable (uncurry fun s t => f ![r, s, t]) ((ν 1).prod (ν 2))
    simp only [ν]; rw [Measure.prod_restrict]; /-> ⊢ Integrable (uncurry fun s t => f ![r, s, t]) ((volume.prod volume).restrict (Set.Icc (a 1) (b 1) ×ˢ Set.Icc (a 2) (b 2))) -/ exact (Continuous.continuousOn (by fun_prop)).integrableOn_compact (isCompact_Icc.prod isCompact_Icc)
  have p := sub_pos.2 (h 0); have q := sub_pos.2 (h 1); have r := sub_pos.2 (h 2)
  --> p : 0 < b 0 - a 0;  q : 0 < b 1 - a 1;  r : 0 < b 2 - a 2
  simp only [this,Mnd,Avd,av,up3,integral_div,Fin.prod_univ_three,ν]; /-> ⊢ ∫ (r : ℝ) in Set.Icc (a 0) (b 0), ∫ (s : ℝ) in Set.Icc (a 1) (b 1), ∫ (t : ℝ) in Set.Icc (a 2) (b 2), f ![r, s, t] = (b 0 - a 0) * (b 1 - a 1) * (b 2 - a 2) * ((∫ (a_1 : ℝ) in Set.Icc (a 0) (b 0), ∫ (a_2 : ℝ) in Set.Icc (a 1) (b 1), ∫ (t : ℝ) in Set.Icc (a 2) (b 2), f ![a_1, a_2, t]) / (b 2 - a 2) / (b 1 - a 1) / (b 0 - a 0)) -/ field_simp
lemma Mle {f g : CC} (k : ∀ x ∈ bx a b, f x ≤ g x) : Mn a b f ≤ Mn a b g := by
  have : 0 ≤ ∫ x in bx a b, (g-f) x := setIntegral_nonneg (bxm a b) fun x m => sub_nonneg.2 (k x m)
  rwa [Mni h,mul_nonneg_iff_of_pos_left (prod_pos fun d _ => sub_pos.2 (h d)),map_sub,sub_nonneg] at this
lemma Mone : Mn a b 1 = 1 := by simp [Mnd,Avd,avc (h _)]
lemma MA (d f) : Mn a b (Av (a d) (b d) d f) = Mn a b f := by
  have i : ∀ d f, Av (a d) (b d) d (Av (a d) (b d) d f) = Av (a d) (b d) d f := fun d f => by ext x; /-> x : R3  ⊢ ((Av (a d) (b d) d) ((Av (a d) (b d) d) f)) x = ((Av (a d) (b d) d) f) x -/ simp [Avd,avc (h d)]
  obtain rfl | rfl | rfl : d=0 ∨ d=1 ∨ d=2 := by omega
  --> ⊢ (Mn a b) ((Av (a 0) (b 0) 0) f) = (Mn a b) f
  all_goals simp only [Mnd,Avc a b 2 0,Avc a b 1 0,Avc a b 2 1,i]
lemma MV (d) (f : CC) : Mn a b ((f-Av (a d) (b d) d f)*(f-Av (a d) (b d) d f)) = Mn a b (f*f)-Mn a b (Av (a d) (b d) d f*Av (a d) (b d) d f) := by
  have : Mn a b (Av (a d) (b d) d f*f) = Mn a b (Av (a d) (b d) d f*Av (a d) (b d) d f) := by
    rw [← MA h d]; congr 1; ext x; /-> x : R3  ⊢ ((Av (a d) (b d) d) ((Av (a d) (b d) d) f * f)) x = ((Av (a d) (b d) d) f * (Av (a d) (b d) d) f) x -/ simp [Avd,av,integral_const_mul,mul_div_assoc]
  simp only [sub_mul,mul_sub,map_sub,mul_comm f (Av _ _ _ _),this]; /-> ⊢ … - ((Mn a b) ((Av (a d) (b d) d) f * (Av (a d) (b d) d) f) - (Mn a b) ((Av (a d) (b d) d) f * (Av (a d) (b d) d) f)) = (Mn a b) (f * f) - (Mn a b) ((Av (a d) (b d) d) f * (Av (a d) (b d) d) f) -/ ring
lemma Msq (f : CC) : 0≤Mn a b (f*f) := by simpa using Mle h (f:=0) (g:=f*f) fun x _ => mul_self_nonneg (f x)
lemma MJ (f : CC) : Mn a b f^2 ≤ Mn a b (f*f) := by
  have := Msq h (f-Mn a b f • 1); simp [sub_mul,mul_sub,Mone h] at this; /-> this : (Mn a b) f * (Mn a b) f ≤ (Mn a b) (f * f) -/ linarith
lemma MW (f w : CC) {c g : ℝ} (p : 0<g) (k : ∀ x ∈ bx a b, w x≤c) : Mn a b (w*(f*f)) ≤ Mn a b f^2*(Mn a b w+(Mn a b (w*w)-Mn a b w^2)/g)+(c+g)*(Mn a b (f*f)-Mn a b f^2) := by
  let m := Mn a b f; let v := Mn a b w
  have := Mle h (f:=w*(f*f)) (g:=(c+g) • (f*f)+(2*m*v-2*m*(c+g)) • f+(m^2/g) • (w*w)+(m^2-2*v*m^2/g) • w+((c+g)*m^2+m^2*v^2/g-2*m^2*v) • 1) fun x l => by
    --> x : Fin 3 → ℝ;  l : x ∈ bx a b
    --> ⊢ (w * (f * f)) x ≤ ((c + g) • (f * f) + (2 * m * v - 2 * m * (c + g)) • f + (m ^ 2 / g) • (w * w) + (m ^ 2 - 2 * v * m ^ 2 / g) • w + ((c + g) * m ^ 2 + m ^ 2 * v ^ 2 / g - 2 * m ^ 2 * v) • 1) x
    simp; field_simp; /-> ⊢ w x * f x ^ 2 * g ≤ f x * g * (f x * (c + g) + 2 * m * (v - (c + g))) + w x ^ 2 * m ^ 2 + w x * m ^ 2 * (g - 2 * v) + m ^ 2 * (g * (c + g) + v ^ 2 - g * 2 * v) -/ linarith [sq_nonneg (g*(f x-m)-m*(w x-v)),mul_nonneg (mul_nonneg p.le (sub_nonneg.2 (k x l))) (sq_nonneg (f x-m))]
  --> this : (Mn a b) (w * (f * f)) ≤ (Mn a b) ((c + g) • (f * f) + (2 * m * v - 2 * m * (c + g)) • f + (m ^ 2 / g) • (w * w) + (m ^ 2 - 2 * v * m ^ 2 / g) • w + ((c + g) * m ^ 2 + m ^ 2 * v ^ 2 / g - 2 * m ^ 2 * v) • 1)
  lin at this; rw [Mone h] at this; /-> this : (Mn a b) (w * (f * f)) ≤ (c + g) * (Mn a b) (f * f) + (2 * m * v - 2 * m * (c + g)) * (Mn a b) f + m ^ 2 / g * (Mn a b) (w * w) + (m ^ 2 - 2 * v * m ^ 2 / g) * (Mn a b) w + … * 1 -/ exact this.trans_eq (by simp only [m,v]; /-> ⊢ (c + g) * (Mn a b) (f * f) + (2 * (Mn a b) f * (Mn a b) w - 2 * (Mn a b) f * (c + g)) * (Mn a b) f + (Mn a b) f ^ 2 / g * (Mn a b) (w * w) + ((Mn a b) f ^ 2 - 2 * (Mn a b) w * (Mn a b) f ^ 2 / g) * (Mn a b) w + ((c + g) * (Mn a b) f ^ 2 + (Mn a b) f ^ 2 * (Mn a b) w ^ 2 / g - 2 * (Mn a b) f ^ 2 * (Mn a b) w) * 1 = … -/ ring)
lemma MF {a' b' : R3} (h' : ∀ d, a' d<b' d) (d e f) (k : ∀ i, i≠d → a' i=a i ∧ b' i=b i) : Mn a' b' (Fc d e f) = Mn a b (Fc d e f) := by
  have u : ∀ x : R3, update x d e = ![if 0=d then e else x 0,if 1=d then e else x 1,if 2=d then e else x 2] := fun x => by ext i; /-> x : R3;  i : Fin 3  ⊢ update x d e i = ![if 0 = d then e else x 0, if 1 = d then e else x 1, if 2 = d then e else x 2] i -/ fin_cases i <;> simp [update_apply]
  simp only [Mnd,Avd,up3,Fc,ContinuousMap.coe_mk,u]
  --> ⊢ (av (a' 0) (b' 0) fun t => av (a' 1) (b' 1) fun t_1 => av (a' 2) (b' 2) fun t_2 => f ![if 0 = d then e else ![t, t_1, t_2] 0, if 1 = d then e else ![t, t_1, t_2] 1, if 2 = d then e else ![t, t_1, t_2] 2]) = av (a 0) (b 0) fun t => av (a 1) (b 1) fun t_1 => av (a 2) (b 2) fun t_2 => f ![if 0 = d then e else ![t, t_1, t_2] 0, if 1 = d then e else ![t, t_1, t_2] 1, if 2 = d then e else ![t, t_1, t_2] 2]
  have k0 := k 0; have k1 := k 1; have k2 := k 2
  --> k0 : 0 ≠ d → a' 0 = a 0 ∧ b' 0 = b 0;  k1 : 1 ≠ d → a' 1 = a 1 ∧ b' 1 = b 1
  --> k2 : 2 ≠ d → a' 2 = a 2 ∧ b' 2 = b 2
  fin_cases d <;> simp at k0 k1 k2 <;> simp [avc (h _),avc (h' _),k0,k1,k2]
variable (f : CC) (g : Fin 3 → CC) (k : ∀ d x t, HasDerivAt (fun t => f (update x d t)) (g d (update x d t)) t)
include k
lemma MP : Mn a b (f*f)-Mn a b f^2 ≤ ∑ d, (b d-a d)^2/9*Mn a b (g d*g d) := by
  let A (d) := Av (a d) (b d) d
  let V (d) (f : CC) := Mn a b (f*f)-Mn a b (A d f*A d f)
  have p : ∀ d, V d f ≤ (b d-a d)^2/9*Mn a b (g d*g d) := fun d => by
    --> d : Fin 3  ⊢ V d f ≤ (b d - a d) ^ 2 / 9 * (Mn a b) (g d * g d)
    have := Mle h (f:=f*f-A d f*A d f) (g:=((b d-a d)^2/9) • A d (g d*g d)) 
    --> this : (∀ x ∈ bx a b, (f * f - (A d) f * (A d) f) x ≤ (((b d - a d) ^ 2 / 9) • (A d) (g d * g d)) x) → (Mn a b) (f * f - (A d) f * (A d) f) ≤ (Mn a b) (((b d - a d) ^ 2 / 9) • (A d) (g d * g d))
    have := Mle h (f:=A d (f*f)-A d f*A d f) (g:=((b d-a d)^2/9) • A d (g d*g d)) fun x _ => poin (k d x) (by fun_prop) (h d)
    --> this : (Mn a b) ((A d) (f * f) - (A d) f * (A d) f) ≤ (Mn a b) (((b d - a d) ^ 2 / 9) • (A d) (g d * g d))
    lin at this; /-> this : (Mn a b) ((A d) (f * f)) - (Mn a b) ((A d) f * (A d) f) ≤ (b d - a d) ^ 2 / 9 * (Mn a b) ((A d) (g d * g d)) -/ simpa only [V,A,MA h] using this
  have q : ∀ d e f, V d (A e f) ≤ V d f := fun d e f => by
    --> k : ∀ (d : Fin 3) (x : Fin 3 → ℝ) (t : ℝ), HasDerivAt (fun t => f✝ (update x d t)) ((g d) (update x d t)) t
    --> p : ∀ (d : Fin 3), V d f✝ ≤ (b d - a d) ^ 2 / 9 * (Mn a b) (g d * g d);  d e : Fin 3
    --> ⊢ V d ((A e) f) ≤ V d f
    simp only [V,A]; rw [← MV h,← MV h,Avc,← map_sub,← sub_nonneg,← MV h]; /-> ⊢ 0 ≤ (Mn a b) ((f - (Av (a d) (b d) d) f - (Av (a e) (b e) e) (f - (Av (a d) (b d) d) f)) * (f - (Av (a d) (b d) d) f - (Av (a e) (b e) e) (f - (Av (a d) (b d) d) f))) -/ exact Msq h _
  have e : A 0 (A 1 (A 2 f)) = Mn a b f • 1 := by ext x; /-> x : R3  ⊢ ((A 0) ((A 1) ((A 2) f))) x = ((Mn a b) f • 1) x -/ simp [A,Mnd,Avd,up3]
  have z : Mn a b (A 0 (A 1 (A 2 f))*A 0 (A 1 (A 2 f))) = Mn a b f^2 := by simp [e,Mone h,sq]
  have := add_le_add (add_le_add ((q 0 1 _).trans ((q 0 2 _).trans (p 0))) ((q 1 2 _).trans (p 1))) (p 2)
  --> this : V 0 ((A 1) ((A 2) f)) + V 1 ((A 2) f) + V 2 f ≤ (b 0 - a 0) ^ 2 / 9 * (Mn a b) (g 0 * g 0) + (b 1 - a 1) ^ 2 / 9 * (Mn a b) (g 1 * g 1) + (b 2 - a 2) ^ 2 / 9 * (Mn a b) (g 2 * g 2)
  simp only [V] at this; rw [Fin.sum_univ_three]; linarith
lemma ME (d) : (Mn a b f-Mn a b (Fc d (a d) f))^2+(Mn a b f-Mn a b (Fc d (b d) f))^2 ≤ (b d-a d)^2/2*Mn a b (g d*g d) := by
  have := add_le_add (MJ h (Av (a d) (b d) d f-Fc d (a d) f)) (MJ h (Av (a d) (b d) d f-Fc d (b d) f))
  --> this : (Mn a b) ((Av (a d) (b d) d) f - Fc d (a d) f) ^ 2 + (Mn a b) ((Av (a d) (b d) d) f - Fc d (b d) f) ^ 2 ≤ (Mn a b) (((Av (a d) (b d) d) f - Fc d (a d) f) * ((Av (a d) (b d) d) f - Fc d (a d) f)) + (Mn a b) (((Av (a d) (b d) d) f - Fc d (b d) f) * ((Av (a d) (b d) d) f - Fc d (b d) f))
  rw [← map_add] at this
  --> this : … ≤ (Mn a b) (… * … + … * …)
  have := this.trans (Mle h (g:=((b d-a d)^2/2) • Av (a d) (b d) d (g d*g d)) fun x _ => face1 (k d x) (by fun_prop) (h d))
  --> this : … ≤ (Mn a b) (((b d - a d) ^ 2 / 2) • (Av (a d) (b d) d) (g d * g d))
  lin at this; /-> this : ((Mn a b) ((Av (a d) (b d) d) f) - (Mn a b) (Fc d (a d) f)) ^ 2 + ((Mn a b) ((Av (a d) (b d) d) f) - (Mn a b) (Fc d (b d) f)) ^ 2 ≤ (b d - a d) ^ 2 / 2 * (Mn a b) ((Av (a d) (b d) d) (g d * g d)) -/ simpa only [MA h] using this
end

end Pf
end
noncomputable section
open MeasureTheory Finset Real Function
set_option maxHeartbeats 1000000 set_option maxRecDepth 10000 namespace Pf
open Numerics
section
variable [hF : Fact Facts]
def f0 := hF.out.1
def f1 := hF.out.2.1
def fP := hF.out.2.2.2.2.2.2.2.2.2.2.2.2.2.2.2.2.2.2.2.2.2.2.2.2.2.2.2.1
def fL := hF.out.2.2.2.2.2.2.2.2.2.2.2.2.2.2.2.2.2.2.2.2.2.2.2.2.2.2.2.2.1
def fO := hF.out.2.2.2.2.2.2.2.2.2.2.2.2.2.2.2.2.2.2.2.2.2.2.2.2.2.2.2.2.2.1
def fU := hF.out.2.2.2.2.2.2.2.2.2.2.2.2.2.2.2.2.2.2.2.2.2.2.2.2.2.2.2.2.2.2.1
def fK := hF.out.2.2.2.2.2.2.2.2.2.2.2.2.2.2.2.2.2.2.2.2.2.2.2.2.2.2.2.2.2.2.2.1
def fD := hF.out.2.2.2.2.2.2.2.2.2.2.2.2.2.2.2.2.2.2.2.2.2.2.2.2.2.2.2.2.2.2.2.2.1
def fr2 := hF.out.2.2.1
def fr3 := hF.out.2.2.2.1
def fr4 := hF.out.2.2.2.2.1
def fr5 := hF.out.2.2.2.2.2.1
def fr6 := hF.out.2.2.2.2.2.2.1
def fr7 := hF.out.2.2.2.2.2.2.2.1
def fr8 := hF.out.2.2.2.2.2.2.2.2.1
def fr9 := hF.out.2.2.2.2.2.2.2.2.2.1
def fr10 := hF.out.2.2.2.2.2.2.2.2.2.2.1
def fr11 := hF.out.2.2.2.2.2.2.2.2.2.2.2.1
def fr12 := hF.out.2.2.2.2.2.2.2.2.2.2.2.2.1
def fr13 := hF.out.2.2.2.2.2.2.2.2.2.2.2.2.2.1
def fr14 := hF.out.2.2.2.2.2.2.2.2.2.2.2.2.2.2.1
def fr15 := hF.out.2.2.2.2.2.2.2.2.2.2.2.2.2.2.2.1
def fr16 := hF.out.2.2.2.2.2.2.2.2.2.2.2.2.2.2.2.2.1
def fr17 := hF.out.2.2.2.2.2.2.2.2.2.2.2.2.2.2.2.2.2.1
def fr18 := hF.out.2.2.2.2.2.2.2.2.2.2.2.2.2.2.2.2.2.2.1
def fr19 := hF.out.2.2.2.2.2.2.2.2.2.2.2.2.2.2.2.2.2.2.2.1
def fr20 := hF.out.2.2.2.2.2.2.2.2.2.2.2.2.2.2.2.2.2.2.2.2.1
def fr21 := hF.out.2.2.2.2.2.2.2.2.2.2.2.2.2.2.2.2.2.2.2.2.2.1
def fr22 := hF.out.2.2.2.2.2.2.2.2.2.2.2.2.2.2.2.2.2.2.2.2.2.2.1
def fr23 := hF.out.2.2.2.2.2.2.2.2.2.2.2.2.2.2.2.2.2.2.2.2.2.2.2.1
def fr24 := hF.out.2.2.2.2.2.2.2.2.2.2.2.2.2.2.2.2.2.2.2.2.2.2.2.2.1
def fr25 := hF.out.2.2.2.2.2.2.2.2.2.2.2.2.2.2.2.2.2.2.2.2.2.2.2.2.2.1
def fr26 := hF.out.2.2.2.2.2.2.2.2.2.2.2.2.2.2.2.2.2.2.2.2.2.2.2.2.2.2.1
end
def gs (a : ℝ) (c x : Space) := rexp (-a*‖x-c‖^2)
def ps (i : ℕ) : Space := WithLp.toLp 2 fun d : Fin 3 => Numerics.pos i d
lemma dse (i j) : ds i j = ‖ps i-ps j‖^2 := by rw [nsq,ds,sum_range]; /-> ⊢ ∑ i_1, (pos i ↑i_1 - pos j ↑i_1) ^ 2 = ∑ d, ((ps i).ofLp d - (ps j).ofLp d) ^ 2 -/ rfl
lemma dsc (i j) : ds i j = ds j i := by rw [dse,dse,norm_sub_rev]
lemma ds0 (i) : ds i i = 0 := by simp [dse]
lemma dee (i j) : de i j = if i=j then 1 else 0 := by simp [de]
lemma gsB {a} (h : 0 ≤ a) (c) : Bd (gs a c) := ⟨by unfold gs; fun_prop,1,fun x => by simp [gs]; /-> ⊢ 0 ≤ a * ‖x - c‖ ^ 2 -/ positivity⟩
lemma mom {a : ℝ} (h : 0<a) (c0 c1 c2 c3 c4 : ℝ) : HI (fun x : ℝ => (c0+c1*x+c2*x^2+c3*x^3+c4*x^4)*rexp (-a*x^2)) (√(π/a)*(c0+c2*(1/(2*a))+3*c4*(1/(2*a))^2)) := by
  have i : ∀ n : ℕ, Integrable fun x : ℝ => x^n*rexp (-a*x^2) := fun n => by
    --> n : ℕ  ⊢ Integrable (fun x => x ^ n * rexp (-a * x ^ 2)) volume
    simpa using integrable_rpow_mul_exp_neg_mul_sq h (s:=n) (by linarith [n.cast_nonneg (α:=ℝ)])
  have k : ∀ n : ℕ, HI (fun x : ℝ => n*(x^(n-1)*rexp (-a*x^2))-2*a*(x^(n+1)*rexp (-a*x^2))) 0 := fun n => by
    --> n : ℕ
    --> ⊢ HI (fun x => ↑n * (x ^ (n - 1) * rexp (-a * x ^ 2)) - 2 * a * (x ^ (n + 1) * rexp (-a * x ^ 2))) 0
    have j := ((i (n-1)).const_mul n).sub ((i (n+1)).const_mul (2*a))
    --> j : Integrable ((fun x => ↑n * (x ^ (n - 1) * rexp (-a * x ^ 2))) - fun x => 2 * a * (x ^ (n + 1) * rexp (-a * x ^ 2))) volume
    exact ⟨j, integral_eq_zero_of_hasDerivAt_of_integrable (fun x => ((hasDerivAt_pow n x).mul ((hasDerivAt_pow 2 x).const_mul (-a)).exp).congr_deriv (by simp; ring)) j (i n)⟩
  have z : HI _ _ := ⟨integrable_exp_neg_mul_sq h,integral_gaussian a⟩
  --> z : HI (fun x => rexp (-a * x ^ 2)) √(π / a)
  exact (((((z.mul (c0+c2*(1/(2*a))+3*c4*(1/(2*a))^2)).sub ((k 0).mul (c1/(2*a)+c3/(2*a^2)))).sub ((k 1).mul (c2/(2*a)+3*c4/(4*a^2)))).sub ((k 2).mul (c3/(2*a)))).sub ((k 3).mul (c4/(2*a)))).cg (fun x => by norm_num; field_simp; ring) (by ring)
lemma hII {a : ℝ} (h : 0<a) (b c p0 p1 p2 q0 q1 q2 : ℝ) : HI (fun x : ℝ => (p0+p1*x+p2*x^2)*(q0+q1*x+q2*x^2)*rexp (-a*x^2+2*b*x-c)) (II a b c p0 p1 p2 q0 q1 q2) := by
  obtain ⟨m,rfl⟩ : ∃ m, b=m*a := ⟨b/a,by field_simp⟩
  --> ⊢ HI (fun x => … * rexp (-a * x ^ 2 + 2 * (m * a) * x - c)) (II a (m * a) c p0 p1 p2 q0 q1 q2)
  let A := p0+p1*m+p2*m^2; let B := p1+2*p2*m; let C := q0+q1*m+q2*m^2; let D := q1+2*q2*m
  have k := (mom h (A*C) (A*D+B*C) (A*q2+B*D+p2*C) (B*q2+p2*D) (p2*q2)).mul (rexp (m*a*m-c))
  --> k : HI (fun x => rexp (m * a * m - c) * ((A * C + (A * D + B * C) * x + (A * q2 + B * D + p2 * C) * x ^ 2 + (B * q2 + p2 * D) * x ^ 3 + p2 * q2 * x ^ 4) * rexp (-a * x ^ 2))) (rexp (m * a * m - c) * (√(π / a) * (A * C + (A * q2 + B * D + p2 * C) * (1 / (2 * a)) + 3 * (p2 * q2) * (1 / (2 * a)) ^ 2)))
  refine HI.cg ⟨k.1.comp_sub_right m, (integral_sub_right_eq_self _ m).trans k.2⟩ (fun x => ?_) ?_
  --> x : ℝ
  --> ⊢ rexp (m * a * m - c) * ((A * C + (A * D + B * C) * (x - m) + (A * q2 + B * D + p2 * C) * (x - m) ^ 2 + (B * q2 + p2 * D) * (x - m) ^ 3 + p2 * q2 * (x - m) ^ 4) * rexp (-a * (x - m) ^ 2)) = …
  · rw [show -a*x^2+2*(m*a)*x-c = (m*a*m-c)+ -a*(x-m)^2 by ring, exp_add]; simp only [A,B,C,D]; ring
  --> ⊢ rexp (m * a * m - c) * (√(π / a) * (A * C + (A * q2 + B * D + p2 * C) * (1 / (2 * a)) + 3 * (p2 * q2) * (1 / (2 * a)) ^ 2)) = II a (m * a) c p0 p1 p2 q0 q1 q2
  · simp only [II,A,B,C,D,mul_div_cancel_right₀ _ h.ne']; ring
lemma HI.p3 {f : Fin 3 → ℝ → ℝ} {v : Fin 3 → ℝ} (h : ∀ d, HI (f d) (v d)) : HI (fun x : Space => ∏ d, f d (x d)) (∏ d, v d) := by
  have m := EuclideanSpace.volume_preserving_symm_measurableEquiv_toLp (Fin 3)
  refine ⟨m.integrable_comp_of_integrable (Integrable.fintype_prod fun d => (h d).1), (m.integral_comp' (fun x => ∏ d, f d (x d))).trans ?_⟩
  rw [integral_fintype_prod_volume_eq_prod]; simp only [(h _).2]
lemma vole {a} (h : 0<a) : vol a = √(π/a)^3 := by rw [pow_succ,sq_sqrt (by positivity)]; rfl
lemma gsp (a c x) : gs a c x = ∏ d, rexp (-a*(x d-c d)^2) := by rw [gs,nsq,mul_sum,exp_sum]
lemma m4 {a} (h : 0<a) (P A B : Space) (p q r s : ℝ) : HI (fun x => gs a P x*((p*‖x-A‖^2+q)*(r*‖x-B‖^2+s))) (vol a*((p*(‖P-A‖^2+3/(2*a))+q)*(r*(‖P-B‖^2+3/(2*a))+s)+p*r*(3/(2*a^2)+(‖P-A‖^2+‖P-B‖^2-‖A-B‖^2)/a))) := by
  refine (HI.sum univ fun (i : Fin 3) _ => HI.sum univ fun (j : Fin 3) _ => HI.p3 fun d => hII h (P d*a) (P d*a*P d) (if d=i then p*A d^2+q/3 else 1) (if d=i then -2*p*A d else 0) (if d=i then p else 0) (if d=j then r*B d^2+s/3 else 1) (if d=j then -2*r*B d else 0) (if d=j then r else 0)).cg (fun x => ?_) ?_
  --> x : Space
  --> ⊢ ∑ i, ∑ i_1, ∏ d, ((if d = i then p * A.ofLp d ^ 2 + q / 3 else 1) + (if d = i then -2 * p * A.ofLp d else 0) * x.ofLp d + (if d = i then p else 0) * x.ofLp d ^ 2) * ((if d = i_1 then r * B.ofLp d ^ 2 + s / 3 else 1) + (if d = i_1 then -2 * r * B.ofLp d else 0) * x.ofLp d + (if d = i_1 then r else 0) * x.ofLp d ^ 2) * rexp (-a * x.ofLp d ^ 2 + 2 * (P.ofLp d * a) * x.ofLp d - P.ofLp d * a * P.ofLp d) = …
  · simp only [show ∀ d, -a*x d^2+2*(P d*a)*x d-P d*a*P d = -a*(x d-P d)^2 from fun d => by ring, prod_mul_distrib, ← gsp,nsq]
    simp only [Fin.sum_univ_three,Fin.prod_univ_three,Fin.reduceEq,if_true,if_false]; ring
  --> ⊢ ∑ i, ∑ i_1, ∏ d, II a (P.ofLp d * a) (P.ofLp d * a * P.ofLp d) (if d = i then p * A.ofLp d ^ 2 + q / 3 else 1) (if d = i then -2 * p * A.ofLp d else 0) (if d = i then p else 0) (if d = i_1 then r * B.ofLp d ^ 2 + s / 3 else 1) (if d = i_1 then -2 * r * B.ofLp d else 0) (if d = i_1 then r else 0) = vol a * …
  · simp only [II,mul_div_cancel_right₀ _ h.ne',sub_self,exp_zero,vole h,nsq,Fin.sum_univ_three,Fin.prod_univ_three,Fin.reduceEq,if_true,if_false]; ring
lemma g1 {a} (h : 0<a) (P) : HI (gs a P) (vol a) := by simpa using m4 h P P P 0 1 0 1
def ct (a b : ℝ) (A B : Space) := (a/(a+b)) • A+(b/(a+b)) • B
macro "crd" : tactic => `(tactic| (simp only [nsq,ct,Fin.sum_univ_three,PiLp.add_apply,PiLp.smul_apply,smul_eq_mul]; field_simp; ring))
lemma gmul {a b} (h : 0<a+b) (A B x) : gs a A x*gs b B x = rexp (-(a*b/(a+b))*‖A-B‖^2)*gs (a+b) (ct a b A B) x := by
  simp only [gs,← exp_add]; congr 1; crd
lemma ctd {a b} (h : 0<a+b) (A B X) : ‖ct a b A B-X‖^2 = (a*‖A-X‖^2+b*‖B-X‖^2)/(a+b)-a*b*‖A-B‖^2/(a+b)^2 := by crd
lemma g2 {a b} (h : 0<a+b) (A B) : HI (fun x => gs a A x*gs b B x) (ov a b (‖A-B‖^2)) := ((g1 h _).mul _).cg (fun x => (gmul h A B x).symm) (mul_comm _ _)
lemma g3m {a b c} (h : 0<a+b) (k : 0≤c) (A B C) (p q : ℝ) : HI (fun x => gs a A x*gs b B x*gs c C x*(p*‖x-B‖^2+q)) (o3 a b c (‖A-B‖^2) (‖A-C‖^2) (‖B-C‖^2)*(p*((a*‖A-B‖^2+c*‖B-C‖^2)/(a+b+c)-(a*b*‖A-B‖^2+c*(a*‖A-C‖^2+b*‖B-C‖^2))/(a+b+c)^2+3/(2*(a+b+c)))+q)) := by
  have l : 0<a+b+c := by linarith
  refine ((m4 l (ct (a+b) c (ct a b A B) C) B B p q 0 1).mul (rexp (-(a*b/(a+b))*‖A-B‖^2)*rexp (-((a+b)*c/(a+b+c))*‖ct a b A B-C‖^2))).cg (fun x => ?_) ?_
  --> x : Space
  --> ⊢ rexp (-(a * b / (a + b)) * ‖A - B‖ ^ 2) * rexp (-((a + b) * c / (a + b + c)) * ‖ct a b A B - C‖ ^ 2) * (gs (a + b + c) (ct (a + b) c (ct a b A B) C) x * ((p * ‖x - B‖ ^ 2 + q) * (0 * ‖x - B‖ ^ 2 + 1))) = …
  · rw [gmul h,mul_assoc _ (gs ..) (gs ..),gmul l]; /-> ⊢ … = rexp (-(a * b / (a + b)) * ‖A - B‖ ^ 2) * (rexp (-((a + b) * c / (a + b + c)) * ‖ct a b A B - C‖ ^ 2) * gs (a + b + c) (ct (a + b) c (ct a b A B) C) x) * (p * ‖x - B‖ ^ 2 + q) -/ ring
  · rw [← exp_add,o3,← mul_assoc,mul_comm (rexp _)]; simp only [ctd l,ctd h,sub_self,norm_zero,norm_sub_rev C B]
    congr 1
    --> ⊢ vol (a + b + c) * rexp (-(a * b / (a + b)) * ‖A - B‖ ^ 2 + -((a + b) * c / (a + b + c)) * ((a * ‖A - C‖ ^ 2 + b * ‖B - C‖ ^ 2) / (a + b) - a * b * ‖A - B‖ ^ 2 / (a + b) ^ 2)) = vol (a + b + c) * rexp (-… / (a + b + c))
    · congr 2; field_simp; /-> ⊢ -(a * b * ‖A - B‖ ^ 2 * (a + b + c)) + -(c * ((a + b) * (a * ‖A - C‖ ^ 2 + b * ‖B - C‖ ^ 2) - a * b * ‖A - B‖ ^ 2)) = -((a + b) * …) -/ ring
    · field_simp; ring
lemma g3 {a b c} (h : 0<a+b) (k : 0≤c) (A B C) : HI (fun x => gs a A x*gs b B x*gs c C x) (o3 a b c (‖A-B‖^2) (‖A-C‖^2) (‖B-C‖^2)) := by simpa using g3m h k A B C 0 1
lemma g4 {a b c d} (h : 0<a+b) (k : 0≤c) (l : 0≤d) (A B C X) : HI (fun x => gs a A x*gs b B x*gs c C x*gs d X x) (o4 (a+b+c+d) (a*b*‖A-B‖^2+c*(a*‖A-C‖^2+b*‖B-C‖^2)+d*(a*‖A-X‖^2+b*‖B-X‖^2+c*‖C-X‖^2))) := by
  have m : 0<a+b+c := by linarith
  have n : 0<a+b+c+d := by linarith
  refine ((g3 m l (ct a b A B) C X).mul (rexp (-(a*b/(a+b))*‖A-B‖^2))).cg (fun x => by rw [gmul h]; ring) ?_
  --> ⊢ rexp (-(a * b / (a + b)) * ‖A - B‖ ^ 2) * o3 (a + b) c d (‖ct a b A B - C‖ ^ 2) (‖ct a b A B - X‖ ^ 2) (‖C - X‖ ^ 2) = o4 (a + b + c + d) …
  simp only [o3,o4,ctd h]; rw [mul_left_comm,← exp_add]; congr 2; field_simp; /-> ⊢ -(a * b * ‖A - B‖ ^ 2 * (a + b + c + d)) + -(c * ((a + b) * (a * ‖A - C‖ ^ 2 + b * ‖B - C‖ ^ 2) - a * b * ‖A - B‖ ^ 2) + d * ((a + b) * (a * ‖A - X‖ ^ 2 + b * ‖B - X‖ ^ 2) - a * b * ‖A - B‖ ^ 2 + (a + b) * c * ‖C - X‖ ^ 2)) = -((a + b) * …) -/ ring
lemma gadd (a b c x) : gs (a+b) c x = gs a c x*gs b c x := by simp only [gs,← exp_add]; congr 1; ring
lemma gsy (a c x) : gs a c x = gs a x c := by simp only [gs,norm_sub_rev]
lemma gD {a} (h : 0<a) (c) : gs a c ∈ D Space := ⟨gsB h.le c,(g1 h c).1⟩
lemma gDp {a} (h : 0<a) (c) {p : Space → ℝ} (m : Measurable p) (k : ∀ x, |p x| ≤ 1+‖x-c‖^2) : (fun x => p x*gs a c x) ∈ D Space := by
  have : Bd fun x => p x*gs (a/2) c x := ⟨m.mul (gsB (half_pos h).le c).1,1+2/a,fun x => by
    --> x : Space  ⊢ ‖(fun x => p x * gs (a / 2) c x) x‖ ≤ 1 + 2 / a
    beta_reduce; rw [gs,neg_mul,exp_neg,← div_eq_mul_inv,norm_div,norm_of_nonneg (exp_pos _).le,div_le_iff₀ (exp_pos _)]
    --> ⊢ ‖p x‖ ≤ (1 + 2 / a) * rexp (a / 2 * ‖x - c‖ ^ 2)
    refine (k x).trans (le_trans ?_ (mul_le_mul_of_nonneg_left (add_one_le_exp _) (by positivity)))
    --> ⊢ 1 + ‖x - c‖ ^ 2 ≤ (1 + 2 / a) * (a / 2 * ‖x - c‖ ^ 2 + 1)
    field_simp; /-> ⊢ (1 + ‖x - c‖ ^ 2) * 2 * a ≤ (a + 2) * (‖x - c‖ ^ 2 * a + 2) -/ nlinarith [sq_nonneg (a*‖x-c‖)]⟩
  simpa only [mul_assoc,← gadd,add_halves] using Dmul this (gD (half_pos h) c)
lemma gD1 {a} (h : 0<a) (c : Space) (d) : (fun x : Space => (x d-c d)*gs a c x) ∈ D Space := gDp h c (by fun_prop) fun x => by
  --> ⊢ |x.ofLp d - c.ofLp d| ≤ 1 + ‖x - c‖ ^ 2
  have := csq x c d; rw [abs_le]; /-> this : (x.ofLp d - c.ofLp d) ^ 2 ≤ ‖x - c‖ ^ 2  ⊢ -(1 + ‖x - c‖ ^ 2) ≤ x.ofLp d - c.ofLp d ∧ x.ofLp d - c.ofLp d ≤ 1 + ‖x - c‖ ^ 2 -/ constructor <;> nlinarith
lemma gD2 {a} (h : 0<a) (c : Space) (d e) : (fun x : Space => (x d-c d)*(x e-c e)*gs a c x) ∈ D Space := gDp h c (by fun_prop) fun x => by
  --> ⊢ |(x.ofLp d - c.ofLp d) * (x.ofLp e - c.ofLp e)| ≤ 1 + ‖x - c‖ ^ 2
  rw [abs_le]; /-> ⊢ -(1 + ‖x - c‖ ^ 2) ≤ … ∧ (x.ofLp d - c.ofLp d) * (x.ofLp e - c.ofLp e) ≤ 1 + ‖x - c‖ ^ 2 -/ constructor <;> linarith [csq x c d,csq x c e,sq_nonneg (x d-c d+(x e-c e)),sq_nonneg (x d-c d-(x e-c e))]
@[fun_prop] lemma gC (a c) : ContDiff ℝ (⊤:ℕ∞) (gs a c) := (contDiff_const.mul ((contDiff_id.sub contDiff_const).norm_sq ℝ)).exp
@[fun_prop] lemma gDf (a c) : Differentiable ℝ (gs a c) := (gC a c).differentiable (by simp)
lemma pg (a c d) : pd d (gs a c) = fun x => -2*a*((x d-c d)*gs a c x) := funext fun x => fdl (gDf a c x) (((dns x c d).const_mul (-a)).exp.congr_deriv (by simp [gs]; ring))
lemma pg1 (a) (c : Space) (d e) : pd d (fun x => (x e-c e)*gs a c x) = fun x => (if e=d then 1 else 0)*gs a c x+ -2*a*((x d-c d)*(x e-c e)*gs a c x) := funext fun x => fdl (by fun_prop) (((dco x c d e).mul ((dns x c d).const_mul (-a)).exp).congr_deriv (by simp [gs]; /-> ⊢ (x.ofLp e - c.ofLp e) * (rexp (-(a * ‖x - c‖ ^ 2)) * (a * (2 * (x.ofLp d - c.ofLp d)))) = 2 * a * ((x.ofLp d - c.ofLp d) * (x.ofLp e - c.ofLp e) * rexp (-(a * ‖x - c‖ ^ 2))) -/ ring))
lemma Hof {f} (h : ContDiff ℝ (⊤:ℕ∞) f) (k : f ∈ D Space) (l : ∀ d, pd d f ∈ D Space) : f ∈ H Space := ⟨h,k,fun v => by
  --> ⊢ (fun x => (fderiv ℝ f x) v) ∈ D Space
  have e : v = ∑ d, v d • ev d := by ext i; /-> i : Fin 3  ⊢ v.ofLp i = (∑ d, v.ofLp d • ev d).ofLp i -/ fin_cases i <;> simp [Fin.sum_univ_three]
  convert (D Space).sum_mem (t:=univ) fun d _ => (D Space).smul_mem (v d) (l d) using 1
  --> ⊢ (fun x => (fderiv ℝ f x) v) = ∑ i, v.ofLp i • pd i f
  ext x; conv_lhs => rw [e]
  --> x : Space  ⊢ (fderiv ℝ f x) (∑ d, v.ofLp d • ev d) = (∑ i, v.ofLp i • pd i f) x
  simp [pd]⟩
lemma gH {a} (h : 0<a) (c) : gs a c ∈ H Space := Hof (gC a c) (gD h c) fun d => by rw [pg]; /-> ⊢ (fun x => -2 * a * ((x.ofLp d - c.ofLp d) * gs a c x)) ∈ D Space -/ exact (D Space).smul_mem (-2*a) (gD1 h c d)
lemma gH1 {a} (h : 0<a) (c : Space) (e) : (fun x : Space => (x e-c e)*gs a c x) ∈ H Space := Hof (by fun_prop) (gD1 h c e) fun d => by
  --> ⊢ (pd d fun x => (x.ofLp e - c.ofLp e) * gs a c x) ∈ D Space
  rw [pg1]; /-> ⊢ (fun x => (if e = d then 1 else 0) * gs a c x + -2 * a * ((x.ofLp d - c.ofLp d) * (x.ofLp e - c.ofLp e) * gs a c x)) ∈ D Space -/ exact add_mem ((D Space).smul_mem (if e=d then 1 else 0) (gD h c)) ((D Space).smul_mem (-2*a) (gD2 h c d e))
def Ps (S : (ℝ → ℝ → ℝ) → ℝ) := ∀ (f g h : ℝ → ℝ → ℝ) (t u : ℝ), (∀ c a, 0≤a → t*f c a+u*g c a ≤ h c a) → t*S f+u*S g ≤ S h
lemma Ps.one {c a} (h : 0≤a) : Ps fun f => f c a := fun _ _ _ _ _ k => k c a h
lemma Ps.add {S R} (a : Ps S) (b : Ps R) : Ps fun f => S f+R f := fun f g h t u k => by linarith [a f g h t u k,b f g h t u k]
lemma Ps.sum {n} {S : ℕ → _} (a : ∀ i<n, Ps (S i)) : Ps fun f => ∑ i ∈ range n, S i f := fun f g h t u k => by
  --> ⊢ t * (fun f => ∑ i ∈ range n, S i f) f + u * (fun f => ∑ i ∈ range n, S i f) g ≤ (fun f => ∑ i ∈ range n, S i f) h
  simp only [mul_sum,← sum_add_distrib]; /-> ⊢ ∑ x ∈ range n, (t * S x f + u * S x g) ≤ ∑ i ∈ range n, S i h -/ exact sum_le_sum fun i m => a i (mem_range.1 m) f g h t u k
lemma Ps.seg {S} (p : Ps S) {x y r v : ℝ} (h : 0≤x) (k : x≤r) (l : r≤y) (w : ∀ m : ℕ, m<2 → 0≤S (low x y m)+v) : 0≤S (fun c a => c*rexp (-a*r^2))+v := by
  obtain ⟨t,u,ht,hu,e,f⟩ := Icc_subset_segment (𝕜:=ℝ) (show r^2 ∈ Set.Icc (x^2) (y^2) by constructor <;> nlinarith)
  --> t u : ℝ;  ht : 0 ≤ t;  hu : 0 ≤ u;  e : t + u = 1;  f : t • x ^ 2 + u • y ^ 2 = r ^ 2
  obtain rfl : t=1-u := by linarith
  have := p (low x y 0) (low x y 1) (fun c a => c*rexp (-a*r^2)) (1-u) u fun c a ha => by
    --> c a : ℝ;  ha : 0 ≤ a  ⊢ (1 - u) * low x y 0 c a + u * low x y 1 c a ≤ c * rexp (-a * r ^ 2)
    have z : 0≤a*(y^2-x^2) := mul_nonneg ha (by nlinarith)
    rw [show -a*r^2 = -a*x^2+ -(u*(a*(y^2-x^2))) by rw [← f]; simp only [smul_eq_mul]; ring,exp_add]; simp only [low]
    --> ⊢ (1 - u) * (rexp (-a * x ^ 2) * (c * (1 - ↑0 * (a * (y ^ 2 - x ^ 2))) - |c| * (a * (y ^ 2 - x ^ 2)) ^ 2)) + u * (rexp (-a * x ^ 2) * (c * (1 - ↑1 * (a * (y ^ 2 - x ^ 2))) - |c| * (a * (y ^ 2 - x ^ 2)) ^ 2)) ≤ c * (rexp (-a * x ^ 2) * rexp (-(u * (a * (y ^ 2 - x ^ 2)))))
    generalize a*(y^2-x^2)=b at z
    --> b : ℝ;  z : 0 ≤ b
    --> ⊢ (1 - u) * (rexp (-a * x ^ 2) * (c * (1 - ↑0 * b) - |c| * b ^ 2)) + u * (rexp (-a * x ^ 2) * (c * (1 - ↑1 * b) - |c| * b ^ 2)) ≤ c * (rexp (-a * x ^ 2) * rexp (-(u * b)))
    have n := mul_nonneg hu z
    --> n : 0 ≤ u * b
    have q : |rexp (-(u*b))-(1-u*b)| ≤ b^2 := by
      rw [abs_of_nonneg (by linarith [add_one_le_exp (-(u*b))])]
      --> ⊢ rexp (-(u * b)) - (1 - u * b) ≤ b ^ 2
      have : rexp (-(u*b)) ≤ 1-u*b+(u*b)^2 := by
        rw [exp_neg]; refine (inv_anti₀ (by linarith) (add_one_le_exp _)).trans ?_
        --> ⊢ (u * b + 1)⁻¹ ≤ 1 - u * b + (u * b) ^ 2
        field_simp; /-> ⊢ 1 ≤ (u * b + 1) * (1 - u * b + u ^ 2 * b ^ 2) -/ nlinarith [pow_nonneg n 3]
      linarith [pow_le_pow_left₀ n (show u*b≤b by nlinarith) 2]
    have s := mul_le_mul_of_nonneg_left q (abs_nonneg c); rw [← abs_mul] at s
    --> s : |c * (rexp (-(u * b)) - (1 - u * b))| ≤ |c| * b ^ 2
    push_cast; /-> ⊢ (1 - u) * (rexp (-a * x ^ 2) * (c * (1 - 0 * b) - |c| * b ^ 2)) + u * (rexp (-a * x ^ 2) * (c * (1 - 1 * b) - |c| * b ^ 2)) ≤ … -/ linarith [mul_le_mul_of_nonneg_left (abs_le.1 s).1 (exp_pos (-a*x^2)).le]
  --> this : (1 - u) * S (low x y 0) + u * S (low x y 1) ≤ S fun c a => c * rexp (-a * r ^ 2)
  linarith [mul_nonneg ht (w 0 (by simp)),mul_nonneg hu (w 1 (by simp))]
lemma Ps.rad {S} (p : Ps S) (N : ℕ) (a d : ℝ) (hd : 0≤d) (h : 0≤a+d/rr N 0 ∧ (∀ m : ℕ, m<2 → 0≤S (low 0 (rr N 0) m)+(a/rr N 0+d/rr N 0^2)) ∧ (∀ t<N, ∀ m : ℕ, m<2 → 0≤S (low (rr N t) (rr N (t+1)) m)+(min (a/rr N t) (a/rr N (t+1))+d/rr N (t+1)^2)) ∧ 0≤S (Numerics.tail (rr N N))+min (a/rr N N) 0) (P x : Space) (hr : 0<‖x-P‖) : 0≤S (fun c a => c*gs a P x)+(a/‖x-P‖+d/‖x-P‖^2) := by
  unfold gs; generalize ‖x-P‖=r at hr
  --> r : ℝ;  hr : 0 < r  ⊢ 0 ≤ (S fun c a => c * rexp (-a * r ^ 2)) + (a / r + d / r ^ 2)
  have z : ∀ i, 0<rr N i := fun i => by unfold rr; /-> i : ℕ  ⊢ 0 < 1e-8 * rexp (24 * ↑i / ↑N) -/ positivity
  obtain ⟨h0,h1,h2,h3⟩ := h
  --> h0 : 0 ≤ a + d / rr N 0;  h1 : ∀ m < 2, 0 ≤ S (low 0 (rr N 0) m) + (a / rr N 0 + d / rr N 0 ^ 2)
  --> h2 : ∀ t < N, ∀ m < 2, 0 ≤ S (low (rr N t) (rr N (t + 1)) m) + (min (a / rr N t) (a / rr N (t + 1)) + d / rr N (t + 1) ^ 2)
  --> h3 : 0 ≤ S (tail (rr N N)) + min (a / rr N N) 0
  have dv : ∀ x y : ℝ, 0<x → x≤y → a≤0 → a/x≤a/y := fun x y p q s => by rw [div_le_div_iff₀ p (by linarith)]; /-> x y : ℝ;  p : 0 < x;  q : x ≤ y;  s : a ≤ 0  ⊢ a * y ≤ a * x -/ nlinarith
  have k : ∀ n≤N, r≤rr N n → 0≤S (fun c a => c*rexp (-a*r^2))+(a/r+d/r^2) := by
    intro n; induction n with
    | zero =>
      --> ⊢ 0 ≤ N → r ≤ rr N 0 → 0 ≤ (S fun c a => c * rexp (-a * r ^ 2)) + (a / r + d / r ^ 2)
      intro _ l; refine (p.seg le_rfl hr.le l h1).trans (add_le_add le_rfl ?_)
      --> a✝ : 0 ≤ N;  l : r ≤ rr N 0  ⊢ a / rr N 0 + d / rr N 0 ^ 2 ≤ a / r + d / r ^ 2
      calc _ = (a+d/rr N 0)/rr N 0 := by ring
        _ ≤ (a+d/rr N 0)/r := by gcongr
        _ ≤ (a+d/r)/r := by gcongr
        _ = _ := by ring
    | succ n ih =>
      --> n : ℕ;  ih : n ≤ N → r ≤ rr N n → 0 ≤ (S fun c a => c * rexp (-a * r ^ 2)) + (a / r + d / r ^ 2)
      --> ⊢ n + 1 ≤ N → r ≤ rr N (n + 1) → 0 ≤ (S fun c a => c * rexp (-a * r ^ 2)) + (a / r + d / r ^ 2)
      intro m l; rcases le_total r (rr N n) with c | c
      --> m : n + 1 ≤ N;  l : r ≤ rr N (n + 1);  c : r ≤ rr N n
      · exact ih (by omega) c
      --> m : n + 1 ≤ N;  l : r ≤ rr N (n + 1);  c : rr N n ≤ r
      refine (p.seg (z n).le c l (h2 n m)).trans (add_le_add le_rfl (add_le_add ?_ (by gcongr)))
      --> ⊢ min (a / rr N n) (a / rr N (n + 1)) ≤ a / r
      rcases le_total a 0 with s | s
      --> s : a ≤ 0
      exacts [min_le_of_left_le (dv _ _ (z n) c s),min_le_of_right_le (by gcongr)]
  rcases le_total r (rr N N) with c | l
  --> c : r ≤ rr N N
  · exact k N le_rfl c
  --> l : rr N N ≤ r
  have := p (Numerics.tail (rr N N)) 0 (fun c a => c*rexp (-a*r^2)) 1 0 fun c a ha => by
    --> h0 : 0 ≤ a✝ + d / rr N 0;  h1 : ∀ m < 2, 0 ≤ S (low 0 (rr N 0) m) + (a✝ / rr N 0 + d / rr N 0 ^ 2)
    --> h2 : ∀ t < N, ∀ m < 2, 0 ≤ S (low (rr N t) (rr N (t + 1)) m) + (min (a✝ / rr N t) (a✝ / rr N (t + 1)) + d / rr N (t + 1) ^ 2)
    --> h3 : 0 ≤ S (tail (rr N N)) + min (a✝ / rr N N) 0
    --> dv : ∀ (x y : ℝ), 0 < x → x ≤ y → a✝ ≤ 0 → a✝ / x ≤ a✝ / y
    --> k : ∀ n ≤ N, r ≤ rr N n → 0 ≤ (S fun c a => c * rexp (-a * r ^ 2)) + (a✝ / r + d / r ^ 2);  c : ℝ
    --> ha : 0 ≤ a  ⊢ 1 * tail (rr N N) c a + 0 * 0 c a ≤ c * rexp (-a * r ^ 2)
    simp only [Numerics.tail,one_mul,zero_mul,add_zero]; split_ifs with e
    --> e : a = 0  ⊢ c ≤ c * rexp (-a * r ^ 2)
    · simp [e]
    --> e : ¬a = 0  ⊢ min c 0 * rexp (-a * rr N N ^ 2) ≤ c * rexp (-a * r ^ 2)
    have := z N
    --> this : 0 < rr N N
    exact (mul_le_mul_of_nonpos_left (by simp only [neg_mul]; gcongr) (min_le_right _ _)).trans (mul_le_mul_of_nonneg_right (min_le_left c 0) (exp_pos _).le)
  --> this : 1 * S (tail (rr N N)) + 0 * S 0 ≤ S fun c a => c * rexp (-a * r ^ 2)
  have : min (a/rr N N) 0 ≤ a/r := by
    rcases le_total a 0 with s | s
    --> s : a ≤ 0
    exacts [min_le_of_left_le (dv _ _ (z N) l s),min_le_of_right_le (by positivity)]
  have : 0≤d/r^2 := by positivity
  linarith
lemma HI.rs {α : Type} [MeasureSpace α] {n} {f : ℕ → α → ℝ} {a : ℕ → ℝ} (h : ∀ i<n, HI (f i) (a i)) : HI (fun x => ∑ i ∈ range n, f i x) (∑ i ∈ range n, a i) := .sum _ fun i k => h i (mem_range.1 k)
lemma Bd.rs {α : Type} [MeasureSpace α] {n} {f : ℕ → α → ℝ} (h : ∀ i<n, Bd (f i)) : Bd (fun x => ∑ i ∈ range n, f i x) := .sum fun i k => h i (mem_range.1 k)
lemma rc {n} {f g : ℕ → ℝ} (h : ∀ i<n, f i=g i) : ∑ i ∈ range n, f i = ∑ i ∈ range n, g i := sum_congr rfl fun i k => h i (mem_range.1 k)
def GS (n : ℕ) (c a : ℕ → ℝ) (P x : Space) := ∑ i ∈ range n, c i*gs (a i) P x
lemma GSB {n} {a : ℕ → ℝ} (h : ∀ i<n, 0≤a i) (c P) : Bd (GS n c a P) := .rs fun i k => (Bd.const _).mul (gsB (h i k) P)
lemma HI.lc {α : Type} [MeasureSpace α] {n} {f : ℕ → α → ℝ} {g : α → ℝ} {a c : ℕ → ℝ} (h : ∀ i<n, HI (fun x => g x*f i x) (a i)) : HI (fun x => g x*∑ i ∈ range n, c i*f i x) (∑ i ∈ range n, c i*a i) := (HI.rs fun i k => (h i k).mul (c i)).cg (fun x => by rw [mul_sum]; exact rc fun _ _ => by ring) rfl
lemma HI.lc2 {α : Type} [MeasureSpace α] {n m} {f k : ℕ → α → ℝ} (g : α → ℝ) (c d : ℕ → ℝ) {a : ℕ → ℕ → ℝ} (h : ∀ i<n, ∀ j < m, HI (fun x => g x*f i x*k j x) (a i j)) : HI (fun x => g x*(∑ i ∈ range n, c i*f i x)*∑ i ∈ range m, d i*k i x) (∑ i ∈ range n, c i*∑ j ∈ range m, d j*a i j) :=
  (HI.lc fun i p => (HI.lc (c:=d) (h i p)).cg (fun _ => mul_right_comm ..) rfl).cg (fun _ => mul_right_comm ..) rfl
def WW (x : Space) := ∑ l ∈ range 2, GS (nw l) (wc l) (wa l) (ps l) x
lemma WB [Fact Facts] : Bd WW := .rs fun l h => GSB (f0.2.2.1 l h) _ _
abbrev H1 := H Space
def hd : H1 →ₗ[ℝ] Pf.D1 := Submodule.inclusion fun _ h => h.2.1
@[simp] lemma hda (f x) : hd f x = f.1 x := rfl
def hp (d : Fin 3) : H1 →ₗ[ℝ] Pf.D1 where
  toFun f := ⟨pd d f.1,f.2.2.2 _⟩
  map_add' a b := by ext x; /-> x : Space  ⊢ ↑⟨pd d ↑(a + b), ⋯⟩ x = ↑(⟨pd d ↑a, ⋯⟩ + ⟨pd d ↑b, ⋯⟩) x -/ simp [pd,fderiv_add (Hdf a.2 x) (Hdf b.2 x)]
  map_smul' c a := by ext x; /-> x : Space  ⊢ ↑⟨pd d ↑(c • a), ⋯⟩ x = ↑((RingHom.id ℝ) c • ⟨pd d ↑a, ⋯⟩) x -/ simp [pd,fderiv_const_smul (Hdf a.2 x)]

end Pf
end
noncomputable section
open MeasureTheory Finset Real Function
set_option maxHeartbeats 1000000 set_option maxRecDepth 10000 namespace Pf
open Numerics
def UU (l n : ℕ) := if l≤n ∧ n≤l+400 then LU l (n-l) else 0
lemma stb {d} (h : d<3) : 0<st d ∧ st d≤400 := by interval_cases d <;> simp [st]
lemma rnde (x) : |rnd x-x|≤1e-10 := by
  simp only [rnd]; split_ifs with h
  --> h : |rd 46 x off 1024 - x| ≤ 1e-10  ⊢ |rd 46 x off 1024 - x| ≤ 1e-10
  · exact h.trans (by norm_num)
  --> h : ¬|rd 46 x off 1024 - x| ≤ 1e-10  ⊢ |x - x| ≤ 1e-10
  · norm_num
lemma ldl {N i n} (z : ∀ i<N, LU i 0≠0) (h : i≤n) (k : n<N) : |∑ l ∈ range N, UU l i*UU l n/LU l 0 - cm i (n-i)|≤1e-10 := by
  by_cases b : n≤ i+400; swap
  --> b : ¬n ≤ i + 400
  · rw [cm,if_neg (by omega),sum_eq_zero,sum_eq_zero,neg_zero]
    --> ⊢ |0 - 0| ≤ 1e-10
    · norm_num
    --> ⊢ ∀ x ∈ range 3, (if n - i = st x then ce i x else 0) = 0
    · intro d m; have := stb (mem_range.1 m); /-> d : ℕ;  m : d ∈ range 3;  this : 0 < st d ∧ st d ≤ 400  ⊢ (if n - i = st d then ce i d else 0) = 0 -/ rw [if_neg (by omega)]
    --> ⊢ ∀ x ∈ range N, UU x i * UU x n / LU x 0 = 0
    · intro l _; unfold UU; /-> l : ℕ;  a✝ : l ∈ range N  ⊢ ((if l ≤ i ∧ i ≤ l + 400 then LU l (i - l) else 0) * if l ≤ n ∧ n ≤ l + 400 then LU l (n - l) else 0) / LU l 0 = 0 -/ split_ifs <;> first | omega | simp
  --> b : n ≤ i + 400
  rw [← sum_subset (range_mono (show i+1≤N by omega)) (fun l _ m => by rw [UU,if_neg (by simp at m; omega)]; simp),sum_range_succ,← sum_range_reflect]
  --> ⊢ |∑ j ∈ range i, UU (i - 1 - j) i * UU (i - 1 - j) n / LU (i - 1 - j) 0 + UU i i * UU i n / LU i 0 - cm i (n - i)| ≤ 1e-10
  have : UU i i*UU i n/LU i 0 = LU i (n-i) := by simp [UU,h,b,z i (by omega)]
  have w (a b c : ℝ) (e : b=a) : |a+rnd (c-b)-c|≤1e-10 := by rw [show a+rnd (c-b)-c=rnd (c-b)-(c-b) by linarith only [e]]; /-> ⊢ |rnd (c - b) - (c - b)| ≤ 1e-10 -/ exact rnde _
  rw [this,LU.eq_1 i (n-i)]; apply w; rw [← sum_filter]
  --> ⊢ ∑ a ∈ range (400 - (n - i)) with a < i, LU (i - a - 1) (a + 1) * LU (i - a - 1) (n - i + a + 1) / LU (i - a - 1) 0 = …
  refine sum_subset_zero_on_sdiff (by intro l; simp) (fun l m => ?_) fun l m => ?_
  --> l : ℕ;  m : l ∈ range i \ {a ∈ range (400 - (n - i)) | a < i}
  --> ⊢ UU (i - 1 - l) i * UU (i - 1 - l) n / LU (i - 1 - l) 0 = 0
  · rw [mul_comm,UU,if_neg (by simp at m; omega)]; /-> ⊢ 0 * UU (i - 1 - l) i / LU (i - 1 - l) 0 = 0 -/ simp
  --> l : ℕ;  m : l ∈ {a ∈ range (400 - (n - i)) | a < i}
  --> ⊢ LU (i - l - 1) (l + 1) * LU (i - l - 1) (n - i + l + 1) / LU (i - l - 1) 0 = UU (i - 1 - l) i * UU (i - 1 - l) n / LU (i - 1 - l) 0
  · simp at m; rw [UU,UU,if_pos (by omega),if_pos (by omega),show i-1-l=i-l-1 by omega]; /-> m : l < 400 - (n - i) ∧ l < i  ⊢ … = LU (i - l - 1) (i - (i - l - 1)) * LU (i - l - 1) (n - (i - l - 1)) / LU (i - l - 1) 0 -/ congr 3 <;> omega
lemma nxt {i d} (h : i<12800) (k : d<3) (l : ix i d+1<sz d) : i+st d<12800 ∧ ∀ e<3, ix (i+st d) e = if e=d then ix i e+1 else ix i e := by
  interval_cases d <;> simp [Nat.forall_lt_succ_right,-Order.lt_two_iff,ix,st,sz] at l ⊢ <;> omega
lemma qs (n : ℕ) (u m : ℕ → ℝ) (c : ℝ) : c*(∑ i ∈ range n, u i*m i)^2 = ∑ p ∈ range n ×ˢ range n, m p.1*m p.2*(c*u p.1*u p.2) := by
  rw [sq,sum_mul_sum,sum_product]; simp only [mul_sum]; /-> ⊢ ∑ x ∈ range n, ∑ i ∈ range n, c * (u x * m x * (u i * m i)) = ∑ x ∈ range n, ∑ x_1 ∈ range n, m x * m x_1 * (c * u x * u x_1) -/ exact rc fun _ _ => rc fun _ _ => by ring
lemma pert {x y a b : ℝ} (h : |a-b|≤1e-10) : x*y*a≤x*y*b+5e-11*(x^2+y^2) := by
  obtain ⟨p,q⟩ := abs_le.1 h
  --> p : -1e-10 ≤ a - b;  q : a - b ≤ 1e-10
  nlinarith [mul_le_mul_of_nonneg_left p (sq_nonneg (x-y)),mul_le_mul_of_nonneg_left q (sq_nonneg (x+y))]
lemma pert2 {a b c d : ℝ} (h : |a-b|≤1e-10) (e : b+c=d) : |a+c-d|≤1e-10 := by rwa [← e,add_sub_add_right_eq_sub]
lemma ldq0 {N} (z : ∀ i<N, LU i 0≠0) (y : ∀ d<3, ∀ i<N, ce i d=0 ∨ i+st d<N) (m : ℕ → ℝ) : ∑ l ∈ range N, (LU l 0)⁻¹*(∑ i ∈ range N, UU l i*m i)^2+∑ l ∈ range N, (cu l+0.00000128)*m l^2 ≤ ∑ d ∈ range 3, ∑ l ∈ range N, ce l d*(m l-m (l+st d))^2+∑ p ∈ range N ×ˢ range N, 5e-11*(m p.1^2+m p.2^2) := by
  have a : ∑ l ∈ range N, (cu l+0.00000128)*m l^2 = ∑ l ∈ range N, (cu l+0.00000128)*(∑ i ∈ range N, de l i*m i)^2 := rc fun l h => by simp [dee,h]
  have b : ∀ d<3, ∀ l<N, ce l d*(m l-m (l+st d))^2 = ce l d*(∑ i ∈ range N, (de l i-de (l+st d) i)*m i)^2 := fun d k l h => by
    --> d : ℕ;  k : d < 3;  l : ℕ;  h : l < N
    --> ⊢ ce l d * (m l - m (l + st d)) ^ 2 = ce l d * (∑ i ∈ range N, (de l i - de (l + st d) i) * m i) ^ 2
    rcases y d k l h with e | e <;> simp [dee,sub_mul,e,h]
  rw [a,rc fun d k => rc (b d k)]; simp only [qs,sum_comm (s:=range _) (t:=range N ×ˢ range N),← mul_sum]; rw [mul_sum _ _ (5e-11:ℝ)]
  --> ⊢ ∑ x ∈ range N ×ˢ range N, m x.1 * m x.2 * ∑ i ∈ range N, (LU i 0)⁻¹ * UU i x.1 * UU i x.2 + ∑ x ∈ range N ×ˢ range N, m x.1 * m x.2 * ∑ i ∈ range N, (cu i + 128e-8) * de i x.1 * de i x.2 ≤ ∑ x ∈ range N ×ˢ range N, m x.1 * m x.2 * ∑ i ∈ range 3, ∑ i_1 ∈ range N, ce i_1 i * (de i_1 x.1 - de (i_1 + st i) x.1) * (de i_1 x.2 - de (i_1 + st i) x.2) + ∑ i ∈ range N ×ˢ range N, 5e-11 * (m i.1 ^ 2 + m i.2 ^ 2)
  rw [← sum_add_distrib,← sum_add_distrib]; refine sum_le_sum fun ⟨i,n⟩ h => ?_
  --> x✝ : ℕ × ℕ;  i n : ℕ;  h : (i, n) ∈ range N ×ˢ range N
  --> ⊢ m (i, n).1 * m (i, n).2 * ∑ i_1 ∈ range N, (LU i_1 0)⁻¹ * UU i_1 (i, n).1 * UU i_1 (i, n).2 + m (i, n).1 * m (i, n).2 * ∑ i_1 ∈ range N, (cu i_1 + 128e-8) * de i_1 (i, n).1 * de i_1 (i, n).2 ≤ m (i, n).1 * m (i, n).2 * ∑ i_1 ∈ range 3, ∑ i_2 ∈ range N, ce i_2 i_1 * (de i_2 (i, n).1 - de (i_2 + st i_1) (i, n).1) * (de i_2 (i, n).2 - de (i_2 + st i_1) (i, n).2) + 5e-11 * (m (i, n).1 ^ 2 + m (i, n).2 ^ 2)
  rw [← mul_add]; apply pert; simp only [mem_product,mem_range] at h ⊢; clear a b
  --> h : i < N ∧ n < N
  --> ⊢ |∑ x ∈ range N, (LU x 0)⁻¹ * UU x i * UU x n + ∑ x ∈ range N, (cu x + 128e-8) * de x i * de x n - ∑ x ∈ range 3, ∑ x_1 ∈ range N, ce x_1 x * (de x_1 i - de (x_1 + st x) i) * (de x_1 n - de (x_1 + st x) n)| ≤ 1e-10
  wlog o : i≤n generalizing i n
  --> this : ∀ (i n : ℕ), i < N ∧ n < N → i ≤ n → |∑ x ∈ range N, (LU x 0)⁻¹ * UU x i * UU x n + ∑ x ∈ range N, (cu x + 128e-8) * de x i * de x n - ∑ x ∈ range 3, ∑ x_1 ∈ range N, ce x_1 x * (de x_1 i - de (x_1 + st x) i) * (de x_1 n - de (x_1 + st x) n)| ≤ 1e-10
  --> o : ¬i ≤ n
  · simpa only [mul_right_comm] using this n i h.symm (by omega)
  --> o : i ≤ n
  have e : ∀ d<3, ∀ l<N, ce l d*(de l i-de (l+st d) i)*(de l n-de (l+st d) n) = (if l=i then (if n-i=0 then ce i d else -(if n-i=st d then ce i d else 0)) else 0)+(if l=i-st d then (if n-i=0 then if st d≤ i then ce l d else 0 else 0) else 0) := fun d k l _ => by
    --> d : ℕ;  k : d < 3;  l : ℕ;  x✝ : l < N
    --> ⊢ ce l d * (de l i - de (l + st d) i) * (de l n - de (l + st d) n) = (if l = i then if n - i = 0 then ce i d else -if n - i = st d then ce i d else 0 else 0) + if l = i - st d then if n - i = 0 then if st d ≤ i then ce l d else 0 else 0 else 0
    have := stb k; simp only [dee]; clear z y; /-> this : 0 < st d ∧ st d ≤ 400  ⊢ ce l d * ((if l = i then 1 else 0) - if l + st d = i then 1 else 0) * ((if l = n then 1 else 0) - if l + st d = n then 1 else 0) = … -/ grind (splits:=40)
  rw [rc fun d k => rc (e d k)]; simp only [mul_assoc (_⁻¹)]; simp only [inv_mul_eq_div]; refine pert2 (ldl z o h.2) ?_; rw [cm]
  --> ⊢ (if n - i = 0 then ∑ d ∈ range 3, (ce i d + if st d ≤ i then ce (i - st d) d else 0) - (cu i + 128e-8) else -∑ d ∈ range 3, if n - i = st d then ce i d else 0) + … = ∑ i_1 ∈ range 3, ∑ i_2 ∈ range N, ((if i_2 = i then if n - i = 0 then ce i i_1 else -if n - i = st i_1 then ce i i_1 else 0 else 0) + if i_2 = i - st i_1 then if n - i = 0 then if st i_1 ≤ i then ce i_2 i_1 else 0 else 0 else 0)
  have p : i-st 0<N := by omega
  have p : ∀ d, i-st d<N := fun _ => by omega
  rcases o.eq_or_lt with rfl | o
  --> h : i < N ∧ i < N;  o : i ≤ i
  --> e : ∀ d < 3, ∀ l < N, ce l d * (de l i - de (l + st d) i) * (de l i - de (l + st d) i) = (if l = i then if i - i = 0 then ce i d else -if i - i = st d then ce i d else 0 else 0) + if l = i - st d then if i - i = 0 then if st d ≤ i then ce l d else 0 else 0 else 0
  --> ⊢ (if i - i = 0 then … else -∑ d ∈ range 3, if i - i = st d then ce i d else 0) + ∑ x ∈ range N, (cu x + 128e-8) * de x i * de x i = ∑ i_1 ∈ range 3, ∑ i_2 ∈ range N, ((if i_2 = i then if i - i = 0 then ce i i_1 else -if i - i = st i_1 then ce i i_1 else 0 else 0) + if i_2 = i - st i_1 then if i - i = 0 then … else 0 else 0)
  · simp [sum_add_distrib,dee,h,p]
  --> o : i < n
  · simp [sum_add_distrib,dee,h,p,o.ne,o.ne',show n-i≠0 by omega]
lemma ldq (z : ∀ i<12800, LU i 0≠0) (y : ∀ d<3, ∀ i<12800, ce i d=0 ∨ i+st d<12800) (m : ℕ → ℝ) : ∑ l ∈ range 12800, (LU l 0)⁻¹*(∑ i ∈ range 12800, UU l i*m i)^2+∑ l ∈ range 12800, cu l*m l^2 ≤ ∑ d ∈ range 3, ∑ l ∈ range 12800, ce l d*(m l-m (l+st d))^2 := by
  have := ldq0 z y m
  --> this : ∑ l ∈ range 12800, (LU l 0)⁻¹ * (∑ i ∈ range 12800, UU l i * m i) ^ 2 + ∑ l ∈ range 12800, (cu l + 128e-8) * m l ^ 2 ≤ ∑ d ∈ range 3, ∑ l ∈ range 12800, ce l d * (m l - m (l + st d)) ^ 2 + ∑ p ∈ range 12800 ×ˢ range 12800, 5e-11 * (m p.1 ^ 2 + m p.2 ^ 2)
  simp only [add_mul,← mul_sum,sum_add_distrib,sum_product,sum_const,card_range,nsmul_eq_mul,Nat.cast_ofNat] at this
  --> this : … + (∑ x ∈ range 12800, cu x * m x ^ 2 + 128e-8 * ∑ i ∈ range 12800, m i ^ 2) ≤ … + 5e-11 * (12800 * ∑ i ∈ range 12800, m i ^ 2 + 12800 * ∑ i ∈ range 12800, m i ^ 2)
  linarith only [this]
lemma eie (a b c x y : ℝ) (h : 0≤a) (z : a=0 → b=0) : ∫ t in x..y, rexp (-a*t^2+2*b*t-c) = ei a b c x y := by
  unfold ei; split_ifs with e
  --> e : a = 0  ⊢ ∫ (t : ℝ) in x..y, rexp (-a * t ^ 2 + 2 * b * t - c) = (y - x) * rexp (-c)
  · simp [e,z e]
  --> e : ¬a = 0
  --> ⊢ … = rexp (b ^ 2 / a - c) * √π / (2 * √a) * (erf (√a * (y - b / a)) - erf (√a * (x - b / a)))
  have p : 0<√a := by positivity
  have : ∀ t, -a*t^2+2*b*t-c = (b^2/a-c)+ -(√a*(t-b/a))^2 := fun t => by rw [mul_pow,sq_sqrt h]; field_simp; /-> t : ℝ  ⊢ a * (t * (-(a * t) + 2 * b) - c) = b ^ 2 - a * c + -(a * t - b) ^ 2 -/ ring
  simp only [this,exp_add,intervalIntegral.integral_const_mul,Numerics.erf]
  rw [intervalIntegral.integral_comp_sub_right (fun t => rexp (-(√a*t)^2)),intervalIntegral.integral_comp_mul_left (fun t => rexp (-t^2)) p.ne',← intervalIntegral.integral_interval_sub_left (a:=0) (by ii) (by ii),smul_eq_mul]; /-> ⊢ rexp (b ^ 2 / a - c) * ((√a)⁻¹ * ((∫ (x : ℝ) in 0..√a * (y - b / a), rexp (-x ^ 2)) - ∫ (x : ℝ) in 0..√a * (x - b / a), rexp (-x ^ 2))) = … -/ field_simp
def cl (i : ℕ) : R3 := fun d => lo i d
def ch (i : ℕ) : R3 := fun d => hi i d
def gc (l j : ℕ) : CC := ⟨fun x => gs (ca j) (ps l) (WithLp.toLp 2 x),by unfold gs; /-> ⊢ Continuous fun x => rexp (-ca j * ‖WithLp.toLp 2 x - ps l‖ ^ 2) -/ fun_prop⟩
def wC : CC := ∑ l ∈ range 2, ∑ j ∈ range 41, cc l j • gc l j
lemma wCe (x) : wC x = ∑ l ∈ range 2, Wc l (∑ d : Fin 3, (x d-Numerics.pos l d)^2) := by simp [wC,Wc,gc,gs,nsq,ps]
lemma ixl (i d) : ix i d<sz d := Nat.mod_lt _ (by unfold sz; /-> ⊢ 0 < if d = 2 then 32 else 20 -/ split_ifs <;> simp)
variable [Fact Facts]
lemma cap : ∀ j<41, 0≤ca j := f0.2.2.2.2.2.2.1
lemma clh (i d) : cl i d<ch i d := fK.2.2.2.2.1 d d.2 _ (Nat.succ_lt_succ (ixl i d)) _ (Nat.lt_succ_self _)
lemma cvp (i) : 0<cv i := by rw [cv,prod_range]; /-> ⊢ 0 < ∏ i_1, (hi i ↑i_1 - lo i ↑i_1) -/ exact prod_pos fun d _ => sub_pos.2 (clh i d)
abbrev Mi (i) := Mn (cl i) (ch i)
lemma Mii (i) (f : CC) : ∫ x in bx (cl i) (ch i), f x = cv i*Mi i f := by rw [Mni (clh i),cv,prod_range]; /-> ⊢ (∏ d, (ch i d - cl i d)) * (Mn (cl i) (ch i)) f = (∏ i_1, (hi i ↑i_1 - lo i ↑i_1)) * (Mi i) f -/ rfl
lemma Mip (i) (f : CC) (a b c : ℕ → ℝ) (h : ∀ d, 0≤a d) (z : ∀ d, a d=0 → b d=0) (e : ∀ x, f x = ∏ d : Fin 3, rexp (-a d*x d^2+2*b d*x d-c d)) : ∏ d ∈ range 3, ei (a d) (b d) (c d) (lo i d) (hi i d) = cv i*Mi i f := by
  rw [← Mii,bx,volume_pi,Measure.restrict_pi_pi,prod_range]; simp only [e]
  --> ⊢ ∏ i_1, ei (a ↑i_1) (b ↑i_1) (c ↑i_1) (lo i ↑i_1) (hi i ↑i_1) = ∫ (x : Fin 3 → ℝ), ∏ d, rexp (-a ↑d * x d ^ 2 + 2 * b ↑d * x d - c ↑d) ∂Measure.pi fun i_1 => volume.restrict (Set.Ioc (cl i i_1) (ch i i_1))
  rw [integral_fintype_prod_eq_prod fun (d : Fin 3) t => rexp (-a d*t^2+2*b d*t-c d)]
  --> ⊢ … = ∏ i_1, ∫ (x : ℝ) in Set.Ioc (cl i i_1) (ch i i_1), rexp (-a ↑i_1 * x ^ 2 + 2 * b ↑i_1 * x - c ↑i_1)
  exact prod_congr rfl fun d _ => (eie _ _ _ _ _ (h d) (z d)).symm.trans (intervalIntegral.integral_of_le (clh i d).le)
lemma m1e (i) : m1 i = cv i*Mi i wC := by
  unfold m1 wC; lin; simp only [mul_sum]; refine rc fun l _ => rc fun j h => ?_
  --> l : ℕ;  x✝ : l < 2;  j : ℕ;  h : j < 41
  --> ⊢ cc l j * ∏ d ∈ range 3, E1 d (ix i d) l j = cv i * (cc l j * (Mi i) (gc l j))
  rw [mul_left_comm]; congr 1
  --> ⊢ ∏ d ∈ range 3, E1 d (ix i d) l j = cv i * (Mi i) (gc l j)
  exact Mip i _ _ _ _ (fun _ => cap j h) (fun _ e => by simp [e]) fun x => (gsp ..).trans (prod_congr rfl fun d _ => by simp [ps]; /-> x : R3;  d : Fin 3;  x✝ : d ∈ univ  ⊢ -(ca j * (x d - pos l ↑d) ^ 2) = -(ca j * x d ^ 2) + 2 * (ca j * pos l ↑d) * x d - ca j * pos l ↑d ^ 2 -/ ring)
lemma m2e (i) : m2 i = cv i*Mi i (wC*wC) := by
  unfold m2 wC; simp only [sum_mul]; simp only [mul_sum,smul_mul_smul_comm,map_sum,map_smul,smul_eq_mul]
  --> ⊢ ∑ x ∈ range 2, ∑ x_1 ∈ range 41, ∑ x_2 ∈ range 2, ∑ i_1 ∈ range 41, cc x x_1 * (cc x_2 i_1 * ∏ d ∈ range 3, E2 d (ix i d) x x_1 x_2 i_1) = ∑ x ∈ range 2, ∑ x_1 ∈ range 41, ∑ x_2 ∈ range 2, ∑ i_1 ∈ range 41, cv i * (cc x x_1 * cc x_2 i_1 * (Mi i) (gc x x_1 * gc x_2 i_1))
  refine rc fun l _ => rc fun j h => rc fun m _ => rc fun k g => ?_
  --> l : ℕ;  x✝¹ : l < 2;  j : ℕ;  h : j < 41;  m : ℕ;  x✝ : m < 2;  k : ℕ;  g : k < 41
  --> ⊢ cc l j * (cc m k * ∏ d ∈ range 3, E2 d (ix i d) l j m k) = cv i * (cc l j * cc m k * (Mi i) (gc l j * gc m k))
  rw [mul_left_comm (cv i),← mul_assoc]; congr 1; have p := cap j h; have q := cap k g
  --> p : 0 ≤ ca j;  q : 0 ≤ ca k  ⊢ ∏ d ∈ range 3, E2 d (ix i d) l j m k = cv i * (Mi i) (gc l j * gc m k)
  refine Mip i _ _ _ _ (fun _ => add_nonneg p q) (fun _ e => by simp [(add_eq_zero_iff_of_nonneg p q).1 e]) fun x => ?_
  --> x : R3
  --> ⊢ (gc l j * gc m k) x = ∏ d, rexp (-(ca j + ca k) * x d ^ 2 + 2 * (ca j * pos l ↑d + ca k * pos m ↑d) * x d - (ca j * pos l ↑d ^ 2 + ca k * pos m ↑d ^ 2))
  simp only [ContinuousMap.mul_apply,gc,ContinuousMap.coe_mk,gsp,← prod_mul_distrib,← exp_add]; /-> ⊢ ∏ x_1, rexp (-ca j * (x x_1 - (ps l).ofLp x_1) ^ 2 + -ca k * (x x_1 - (ps m).ofLp x_1) ^ 2) = … -/ exact prod_congr rfl fun d _ => by simp [ps]; /-> d : Fin 3;  x✝ : d ∈ univ  ⊢ -(ca j * (x d - pos l ↑d) ^ 2) + -(ca k * (x d - pos m ↑d) ^ 2) = (-ca k + -ca j) * x d ^ 2 + … - … -/ ring
lemma Wca {l} (h : l ∈ range 2) {x y} (k : x≤y) : Wc l y≤Wc l x := sum_le_sum fun j m => by
  --> ⊢ cc l j * rexp (-ca j * y) ≤ cc l j * rexp (-ca j * x)
  rw [mem_range] at h m; have := cap j m
  --> h : l < 2;  m : j < 41;  this : 0 ≤ ca j
  rcases fK.2.2.2.1 l h j m with e | e
  --> e : ca j = 0
  · simp [e]
  --> e : 0 ≤ cc l j
  · simp only [neg_mul]; /-> ⊢ cc l j * rexp (-(ca j * y)) ≤ cc l j * rexp (-(ca j * x)) -/ gcongr
lemma wout (x) (h : ∀ i<12800, x ∉ bx (cl i) (ch i)) : wC x≤0 := by
  have : ∃ d : Fin 3, ∀ j<sz d, mesh d j<x d → mesh d (j+1)<x d := by
    by_contra! c; choose j a b using c
    --> j : Fin 3 → ℕ;  a : ∀ (d : Fin 3), j d < sz ↑d
    --> b : ∀ (d : Fin 3), mesh (↑d) (j d) < x d ∧ x d ≤ mesh (↑d) (j d + 1)  ⊢ False
    have a0 : j 0<20 := a 0; have a1 : j 1<20 := a 1; have a2 : j 2<32 := a 2
    refine h (j 0+20*j 1+400*j 2) (by omega) fun d _ => ?_
    --> d : Fin 3;  x✝ : d ∈ Set.univ
    --> ⊢ x d ∈ (fun d => Set.Ioc (cl (j 0 + 20 * j 1 + 400 * j 2) d) (ch (j 0 + 20 * j 1 + 400 * j 2) d)) d
    have : ix (j 0+20*j 1+400*j 2) d = j d := by fin_cases d <;> simp [ix,st,sz] <;> omega
    simp only [cl,ch,lo,hi,this]; /-> ⊢ x d ∈ Set.Ioc (mesh (↑d) (j d)) (mesh (↑d) (j d + 1)) -/ exact b d
  obtain ⟨d,k⟩ := this
  --> d : Fin 3;  k : ∀ j < sz ↑d, mesh (↑d) j < x d → mesh (↑d) (j + 1) < x d
  have : mesh d 0<x d → ∀ j≤ sz d, mesh d j<x d := fun p j => by
    --> p : mesh (↑d) 0 < x d;  j : ℕ  ⊢ j ≤ sz ↑d → mesh (↑d) j < x d
    induction j with
    --> ⊢ 0 ≤ sz ↑d → mesh (↑d) 0 < x d
    | zero => exact fun _ => p
    --> ih : j ≤ sz ↑d → mesh (↑d) j < x d  ⊢ j + 1 ≤ sz ↑d → mesh (↑d) (j + 1) < x d
    | succ j ih => exact fun l => k j l (ih (by omega))
  rw [wCe]; refine (sum_le_sum fun l m => Wca m (x:=Lo^2) ?_).trans (by simpa [sum_range_succ] using fK.2.2.1)
  --> l : ℕ;  m : l ∈ range 2  ⊢ Lo ^ 2 ≤ ∑ d, (x d - pos l ↑d) ^ 2
  refine le_trans ?_ (single_le_sum (fun _ _ => sq_nonneg _) (mem_univ d))
  --> ⊢ Lo ^ 2 ≤ (x d - pos l ↑d) ^ 2
  obtain ⟨a,b⟩ := fK.2.2.2.2.2.1 l (mem_range.1 m) d d.2; have p := fK.2.1
  --> a : mesh (↑d) 0 + Lo ≤ pos l ↑d;  b : pos l ↑d + Lo ≤ mesh (↑d) (sz ↑d);  p : 0 ≤ Lo
  rcases lt_or_ge (mesh d 0) (x d) with c | c
  --> c : mesh (↑d) 0 < x d
  · have := this c _ le_rfl; /-> this : mesh (↑d) (sz ↑d) < x d -/ nlinarith
  --> c : x d ≤ mesh (↑d) 0
  · nlinarith
lemma cdis : Set.Pairwise (range 12800 : Finset ℕ) (Disjoint on fun i => bx (cl i) (ch i)) := fun i a j b n => Set.disjoint_left.2 fun x p q => n (by
  --> ⊢ i = j
  have k : ∀ i j, x ∈ bx (cl i) (ch i) → x ∈ bx (cl j) (ch j) → ∀ d : Fin 3, ix i d≤ ix j d := fun i j p q d => by
    --> a : i✝ ∈ ↑(range 12800);  b : j✝ ∈ ↑(range 12800);  n : i✝ ≠ j✝
    --> p✝ : x ∈ (fun i => bx (cl i) (ch i)) i✝;  q✝ : x ∈ (fun i => bx (cl i) (ch i)) j✝
    --> p : x ∈ bx (cl i) (ch i);  q : x ∈ bx (cl j) (ch j);  d : Fin 3  ⊢ ix i ↑d ≤ ix j ↑d
    have l : mesh d (ix i d)< mesh d (ix j d+1) := (p d trivial).1.trans_le (q d trivial).2
    by_contra! c; rcases (show ix j d+1≤ ix i d from c).eq_or_lt with e | e
    --> c : ix j ↑d < ix i ↑d;  e : ix j ↑d + 1 = ix i ↑d  ⊢ False
    · simp [e] at l
    --> c : ix j ↑d < ix i ↑d;  e : ix j ↑d + 1 < ix i ↑d  ⊢ False
    · exact l.asymm (fK.2.2.2.2.1 d d.2 _ (Nat.lt_succ_of_lt (ixl i d)) _ e)
  have e := fun d => (k i j p q d).antisymm (k j i q p d)
  --> e : ∀ (d : Fin 3), ix i ↑d = ix j ↑d
  simp [Fin.forall_fin_succ,ix,st,sz] at e a b; /-> e : i % 20 = j % 20 ∧ i / 20 % 20 = j / 20 % 20 ∧ i / 400 % 32 = j / 400 % 32;  a : i < 12800;  b : j < 12800 -/ omega)
lemma cellq (f : CC) (g : Fin 3 → CC) (k : ∀ d x t, HasDerivAt (fun t => f (update x d t)) (g d (update x d t)) t) : ∑ d ∈ range 3, ∑ l ∈ range 12800, ce l d*(Mi l f-Mi (l+st d) f)^2 ≤ ∑ i ∈ range 12800, (cv i*Mi i (kc • ∑ d, g d*g d-wC*(f*f))+cu i*Mi i f^2) := by
  trans ∑ d : Fin 3, ∑ i ∈ range 12800, ck i d*cv i*Mi i (g d*g d)
  --> ⊢ … ≤ ∑ d, ∑ i ∈ range 12800, ck i ↑d * cv i * (Mi i) (g d * g d)
  · rw [sum_range]; refine sum_le_sum fun d _ => ?_
    --> d : Fin 3;  x✝ : d ∈ univ  ⊢ ∑ l ∈ range 12800, ce l ↑d * ((Mi l) f - (Mi (l + st ↑d)) f) ^ 2 ≤ …
    have w : ∀ i, 0<hi i d-lo i d := fun i => sub_pos.2 (clh i d)
    have p : ∀ i<12800, 0<cd i d := fun i h => by have := fK.2.2.2.2.2.2 i h d d.2; have := cvp i; have := w i; unfold cd; /-> i : ℕ;  h : i < 12800;  this✝¹ : 0 < ck i ↑d;  this✝ : 0 < cv i;  this : 0 < hi i ↑d - lo i ↑d  ⊢ 0 < 2 * ck i ↑d * cv i / (hi i ↑d - lo i ↑d) ^ 2 -/ positivity
    let A (i) := cd i d*(Mi i f-Mi i (Fc d (cl i d) f))^2
    let B (i) := cd i d*(Mi i f-Mi i (Fc d (ch i d) f))^2
    obtain ⟨s,hs⟩ : ∃ s : Finset ℕ, ∀ i, i∈s ↔ i<12800 ∧ ix i d+1<sz d := ⟨(range 12800).filter fun i => ix i d+1<sz d,by simp⟩
    have ss : s ⊆ range 12800 := fun i m => mem_range.2 ((hs i).1 m).1
    rw [← sum_subset ss fun i a b => by rw [ce,if_neg fun c => b ((hs i).2 ⟨mem_range.1 a,c⟩),zero_mul]]
    --> ⊢ ∑ x ∈ s, ce x ↑d * ((Mi x) f - (Mi (x + st ↑d)) f) ^ 2 ≤ …
    calc _ ≤ ∑ i ∈ s, (A (i+st d)+B i) := sum_le_sum fun i m => ?_
      _ ≤ ∑ i ∈ range 12800, (A i+B i) := ?_
      _ ≤ _ := sum_le_sum fun i m => ?_
    --> i : ℕ;  m : i ∈ s  ⊢ ce i ↑d * ((Mi i) f - (Mi (i + st ↑d)) f) ^ 2 ≤ A (i + st ↑d) + B i
    · obtain ⟨a,b⟩ := (hs i).1 m; obtain ⟨c,e⟩ := nxt a d.2 b
      --> a : i < 12800;  b : ix i ↑d + 1 < sz ↑d;  c : i + st ↑d < 12800
      --> e : ∀ e < 3, ix (i + st ↑d) e = if e = ↑d then ix i e + 1 else ix i e
      have x : cl (i+st d) d=ch i d := by simp [cl,ch,lo,hi,e d d.2]
      have y := MF (clh i) (clh (i+st d)) d (ch i d) f fun j n => by simp [cl,ch,lo,hi,e j j.2,Fin.val_inj,n]
      --> y : (Mn (cl (i + st ↑d)) (ch (i + st ↑d))) (Fc d (ch i d) f) = (Mn (cl i) (ch i)) (Fc d (ch i d) f)
      have z : ∀ a b u v w : ℝ, 0<a → 0<b → a*b/(a+b)*(u-v)^2 ≤ b*(v-w)^2+a*(u-w)^2 := fun a b u v w _ _ => by field_simp; /-> a b u v w : ℝ;  x✝¹ : 0 < a;  x✝ : 0 < b  ⊢ a * b * (u - v) ^ 2 ≤ (a + b) * (b * (v - w) ^ 2 + a * (u - w) ^ 2) -/ linarith [sq_nonneg (a*(u-w)+b*(v-w))]
      simp only [A,B,Mi,x,y,ce,if_pos b]; /-> ⊢ cd i ↑d * cd (i + st ↑d) ↑d / (cd i ↑d + cd (i + st ↑d) ↑d) * ((Mn (cl i) (ch i)) f - (Mn (cl (i + st ↑d)) (ch (i + st ↑d))) f) ^ 2 ≤ cd (i + st ↑d) ↑d * ((Mn (cl (i + st ↑d)) (ch (i + st ↑d))) f - (Mn (cl i) (ch i)) (Fc d (ch i d) f)) ^ 2 + cd i ↑d * ((Mn (cl i) (ch i)) f - (Mn (cl i) (ch i)) (Fc d (ch i d) f)) ^ 2 -/ exact z _ _ _ _ _ (p _ a) (p _ c)
    --> ⊢ ∑ i ∈ s, (A (i + st ↑d) + B i) ≤ ∑ i ∈ range 12800, (A i + B i)
    · rw [sum_add_distrib,sum_add_distrib,← sum_image (g:=fun i => i+st d) (f:=A) (add_left_injective _).injOn]
      --> ⊢ ∑ x ∈ image (fun i => i + st ↑d) s, A x + ∑ x ∈ s, B x ≤ ∑ x ∈ range 12800, A x + ∑ x ∈ range 12800, B x
      refine add_le_add (sum_le_sum_of_subset_of_nonneg (image_subset_iff.2 fun i m => mem_range.2 (nxt ((hs i).1 m).1 d.2 ((hs i).1 m).2).1) ?_) (sum_le_sum_of_subset_of_nonneg ss ?_) <;> exact fun i m _ => mul_nonneg (p i (mem_range.1 m)).le (sq_nonneg _)
    --> i : ℕ;  m : i ∈ range 12800  ⊢ A i + B i ≤ ck i ↑d * cv i * (Mi i) (g d * g d)
    · simp only [A,B,← mul_add]; refine (mul_le_mul_of_nonneg_left (ME (clh i) f g k d) (p i (mem_range.1 m)).le).trans_eq ?_
      --> ⊢ cd i ↑d * ((ch i d - cl i d) ^ 2 / 2 * (Mn (cl i) (ch i)) (g d * g d)) = ck i ↑d * cv i * (Mi i) (g d * g d)
      rw [← mul_assoc]; congr 1; have := w i; simp only [cd,cl,ch]; /-> this : 0 < hi i ↑d - lo i ↑d  ⊢ 2 * ck i ↑d * cv i / (hi i ↑d - lo i ↑d) ^ 2 * ((hi i ↑d - lo i ↑d) ^ 2 / 2) = ck i ↑d * cv i -/ field_simp
  --> ⊢ ∑ d, ∑ i ∈ range 12800, ck i ↑d * cv i * (Mi i) (g d * g d) ≤ …
  rw [sum_comm]; refine sum_le_sum fun i _ => ?_
  --> i : ℕ;  x✝ : i ∈ range 12800  ⊢ ∑ x, ck i ↑x * cv i * (Mi i) (g x * g x) ≤ … + cu i * (Mi i) f ^ 2
  have p : 0<cg i := by rw [cg,sum_range]; /-> ⊢ 0 < 0.5 / ∑ i_1, (hi i ↑i_1 - lo i ↑i_1) ^ 2 -/ exact div_pos (by norm_num) (sum_pos (fun d _ => pow_pos (sub_pos.2 (clh i d)) 2) univ_nonempty)
  have a := MW (clh i) f wC (c:=max (cw i) 0) p fun x m => le_max_of_le_left (by
    --> x : Fin 3 → ℝ;  m : x ∈ bx (cl i) (ch i)  ⊢ wC x ≤ cw i
    rw [wCe]; refine sum_le_sum fun l h => Wca h ?_
    --> l : ℕ;  h : l ∈ range 2
    --> ⊢ ∑ d ∈ range 3, max 0 (max (lo i d - pos l d) (pos l d - hi i d)) ^ 2 ≤ ∑ d, (x d - pos l ↑d) ^ 2
    rw [sum_range]; refine sum_le_sum fun d _ => ?_
    --> d : Fin 3;  x✝ : d ∈ univ
    --> ⊢ max 0 (max (lo i ↑d - pos l ↑d) (pos l ↑d - hi i ↑d)) ^ 2 ≤ (x d - pos l ↑d) ^ 2
    obtain ⟨a,b⟩ : lo i d<x d ∧ x d≤hi i d := m d trivial
    rw [← sq_abs (x d-_)]; /-> ⊢ max 0 (max (lo i ↑d - pos l ↑d) (pos l ↑d - hi i ↑d)) ^ 2 ≤ |x d - pos l ↑d| ^ 2 -/ refine pow_le_pow_left₀ (le_max_left ..) (max_le (abs_nonneg _) (max_le ?_ ?_)) 2 <;> linarith [le_abs_self (x d-Numerics.pos l d),neg_le_abs (x d-Numerics.pos l d)])
  --> a : (Mn (cl i) (ch i)) (wC * (f * f)) ≤ (Mn (cl i) (ch i)) f ^ 2 * ((Mn (cl i) (ch i)) wC + ((Mn (cl i) (ch i)) (wC * wC) - (Mn (cl i) (ch i)) wC ^ 2) / cg i) + (max (cw i) 0 + cg i) * ((Mn (cl i) (ch i)) (f * f) - (Mn (cl i) (ch i)) f ^ 2)
  have v := cvp i
  --> v : 0 < cv i
  have b := mul_le_mul_of_nonneg_left (a.trans (add_le_add le_rfl (mul_le_mul_of_nonneg_left (MP (clh i) f g k) (by positivity)))) v.le
  --> b : cv i * (Mn (cl i) (ch i)) (wC * (f * f)) ≤ cv i * ((Mn (cl i) (ch i)) f ^ 2 * ((Mn (cl i) (ch i)) wC + ((Mn (cl i) (ch i)) (wC * wC) - (Mn (cl i) (ch i)) wC ^ 2) / cg i) + (max (cw i) 0 + cg i) * ∑ d, (ch i d - cl i d) ^ 2 / 9 * (Mn (cl i) (ch i)) (g d * g d))
  have e : cu i = cv i*(Mi i wC+(Mi i (wC*wC)-Mi i wC^2)/cg i) := by rw [cu,m1e,m2e]; /-> ⊢ cv i * (Mi i) wC + (cv i * (Mi i) (wC * wC) - (cv i * (Mi i) wC) ^ 2 / cv i) / cg i = … -/ field_simp
  rw [e]; lin; simp only [Fin.sum_univ_three,ck,Mi,show ∀ d, ch i d-cl i d=hi i d-lo i d from fun _ => rfl] at b ⊢; /-> b : … ≤ cv i * (… + (max (cw i) 0 + cg i) * ((hi i ↑0 - lo i ↑0) ^ 2 / 9 * (Mn (cl i) (ch i)) (g 0 * g 0) + (hi i ↑1 - lo i ↑1) ^ 2 / 9 * (Mn (cl i) (ch i)) (g 1 * g 1) + (hi i ↑2 - lo i ↑2) ^ 2 / 9 * (Mn (cl i) (ch i)) (g 2 * g 2)))  ⊢ (long) -/ linarith
def mW : Pf.D1 →ₗ[ℝ] Pf.D1 where
  toFun := ml WB
  map_add' a b := by ext x; /-> x : Space  ⊢ ↑(ml ⋯ (a + b)) x = ↑(ml ⋯ a + ml ⋯ b) x -/ exact mul_add ..
  map_smul' c a := by ext x; /-> x : Space  ⊢ ↑(ml ⋯ (c • a)) x = ↑((RingHom.id ℝ) c • ml ⋯ a) x -/ exact mul_left_comm ..
def aa : H1 →ₗ[ℝ] H1 →ₗ[ℝ] ℝ := (0.499984:ℝ) • ∑ d, ip.compl₁₂ (hp d) (hp d)-ip.compl₁₂ (mW ∘ₗ hd) hd
lemma aah (f g : H1) : HI (fun x => 0.499984*∑ d, pd d f.1 x*pd d g.1 x-WW x*f.1 x*g.1 x) (aa f g) :=
  (((HI.sum univ fun d _ => hip (hp d f) (hp d g)).mul 0.499984).sub (hip (mW (hd f)) (hd g))).cg (fun _ => rfl) (by simp [aa])
lemma aac (f g) : aa f g=aa g f := by rw [← (aah f g).2,← (aah g f).2]; /-> ⊢ ∫ (x : Space), (fun x => 0.499984 * ∑ d, pd d (↑f) x * pd d (↑g) x - WW x * ↑f x * ↑g x) x = ∫ (x : Space), (fun x => 0.499984 * ∑ d, pd d (↑g) x * pd d (↑f) x - WW x * ↑g x * ↑f x) x -/ simp only [mul_right_comm (WW _) (f.1 _),mul_comm (pd _ f.1 _)]
lemma count : ∃ (s : Finset ℕ) (L : ℕ → H1 →ₗ[ℝ] ℝ), s.card≤6 ∧ ∀ f, (∀ l∈s, L l f=0) → 0≤aa f f := by
  let c : H1 →ₗ[ℝ] CC := ⟨⟨fun f => ⟨fun x => f.1 (WithLp.toLp 2 x),f.2.1.continuous.comp (by fun_prop)⟩,fun _ _ => rfl⟩,fun _ _ => rfl⟩
  refine ⟨(range 12800).filter fun i => LU i 0<0,fun l => ∑ i ∈ range 12800, UU l i • (Mi i ∘ₗ c),by rw [card_filter]; exact fD.2.1,fun f z => ?_⟩
  --> f : ↥H1
  --> z : ∀ l ∈ {i ∈ range 12800 | LU i 0 < 0}, ((fun l => ∑ i ∈ range 12800, UU l i • Mi i ∘ₗ c) l) f = 0
  let g (d) : CC := ⟨fun x => pd d f.1 (WithLp.toLp 2 x),((f.2.1.continuous_fderiv (by simp)).clm_apply continuous_const).comp (by fun_prop)⟩
  have a := cellq (c f) g fun d x t => (Hdf f.2 _).hasFDerivAt.comp_hasDerivAt t ((EuclideanSpace.equiv (Fin 3) ℝ).symm.hasFDerivAt.comp_hasDerivAt t (hasDerivAt_update x d t))
  --> a : ∑ d ∈ range 3, ∑ l ∈ range 12800, ce l d * ((Mi l) (c f) - (Mi (l + st d)) (c f)) ^ 2 ≤ ∑ i ∈ range 12800, (cv i * (Mi i) (kc • ∑ d, g d * g d - wC * (c f * c f)) + cu i * (Mi i) (c f) ^ 2)
  replace a := le_trans (ldq fD.1 (fun d k i h => by by_cases e : ix i d+1<sz d; exact .inr (nxt h k e).1; exact .inl (if_neg e)) fun l => Mi l (c f)) a
  --> a : ∑ l ∈ range 12800, (LU l 0)⁻¹ * (∑ i ∈ range 12800, UU l i * (Mi i) (c f)) ^ 2 + ∑ l ∈ range 12800, cu l * (Mi l) (c f) ^ 2 ≤ …
  rw [sum_add_distrib,add_le_add_iff_right] at a
  --> a : … ≤ ∑ x ∈ range 12800, cv x * (Mi x) …
  replace a := le_trans (sum_nonneg fun l m => by
    --> l : ℕ;  m : l ∈ range 12800  ⊢ 0 ≤ (LU l 0)⁻¹ * (∑ i ∈ range 12800, UU l i * (Mi i) (c f)) ^ 2
    rcases lt_or_ge (LU l 0) 0 with e | e
    --> e : LU l 0 < 0
    · have := z l (mem_filter.2 ⟨m,e⟩); lin at this; simp only [LinearMap.comp_apply] at this; rw [this]; /-> this : ∑ x ∈ range 12800, UU l x * (Mi x) (c f) = 0  ⊢ 0 ≤ (LU l 0)⁻¹ * 0 ^ 2 -/ simp
    --> e : 0 ≤ LU l 0
    · exact mul_nonneg (inv_nonneg.2 e) (sq_nonneg _)) a
  --> a : 0 ≤ ∑ x ∈ range 12800, cv x * (Mi x) (kc • ∑ d, g d * g d - wC * (c f * c f))
  have B : Bd fun x => ∑ l ∈ range 2, GS 41 (cc l) ca (ps l) x := .rs fun l _ => GSB cap _ _
  have I := hi0 (((hT f.2).mul kc).sub (hi0 (B.int (isq f.2.2.1)))).1
  --> I : HI (fun x => kc * ∑ d, pd d (↑f) x ^ 2 - (∑ l ∈ range 2, GS 41 (cc l) ca (ps l) x) * ↑f x ^ 2) (∫ (x : Space), kc * ∑ d, pd d (↑f) x ^ 2 - (∑ l ∈ range 2, GS 41 (cc l) ca (ps l) x) * ↑f x ^ 2)
  set F := kc • ∑ d, g d*g d-wC*(c f*c f) with hF
  have m := (EuclideanSpace.volume_preserving_symm_measurableEquiv_toLp (Fin 3)).symm
  --> m : MeasurePreserving (⇑(MeasurableEquiv.toLp 2 (Fin 3 → ℝ)).symm.symm) volume volume
  have J : HI F _ := HI.cg ⟨m.integrable_comp_of_integrable I.1,(m.integral_comp' _).trans I.2⟩ (fun x => by simp [hF,g,c,wC,GS,gc,sq]; exact .inl rfl) rfl
  --> J : HI (⇑F) (∫ (x : Space), kc * ∑ d, pd d (↑f) x ^ 2 - (∑ l ∈ range 2, GS 41 (cc l) ca (ps l) x) * ↑f x ^ 2)
  simp only [← Mii] at a
  --> a : 0 ≤ ∑ x ∈ range 12800, ∫ (x : Fin 3 → ℝ) in bx (cl x) (ch x), F x
  rw [← integral_biUnion_finset _ (fun _ _ => bxm _ _) cdis fun _ _ => J.1.integrableOn] at a
  --> a : 0 ≤ ∫ (x : Fin 3 → ℝ) in ⋃ i ∈ range 12800, bx (cl i) (ch i), F x ∂volume
  have ms := (range 12800).measurableSet_biUnion fun i _ => bxm (cl i) (ch i)
  --> ms : MeasurableSet (⋃ b ∈ range 12800, bx (cl b) (ch b))
  have b := add_nonneg a (setIntegral_nonneg (μ:=volume) (f:=F) ms.compl fun x h => by
    --> x : R3;  h : x ∈ (⋃ b ∈ range 12800, bx (cl b) (ch b))ᶜ  ⊢ 0 ≤ F x
    have := wout x (by simpa using h)
    --> this : wC x ≤ 0
    simp only [hF,ContinuousMap.sub_apply,ContinuousMap.smul_apply,ContinuousMap.sum_apply,sub_nonneg]
    --> ⊢ (wC * (c f * c f)) x ≤ kc • ∑ i, (g i * g i) x
    exact (mul_nonpos_of_nonpos_of_nonneg this (mul_self_nonneg _)).trans (mul_nonneg fK.1 (sum_nonneg fun _ _ => mul_self_nonneg _)))
  --> b : 0 ≤ ∫ (x : Fin 3 → ℝ) in ⋃ i ∈ range 12800, bx (cl i) (ch i), F x ∂volume + ∫ (x : R3) in (⋃ b ∈ range 12800, bx (cl b) (ch b))ᶜ, F x
  rw [integral_add_compl ms J.1,J.2] at b
  --> b : 0 ≤ ∫ (x : Space), kc * ∑ d, pd d (↑f) x ^ 2 - (∑ l ∈ range 2, GS 41 (cc l) ca (ps l) x) * ↑f x ^ 2
  have h0 := hardy f.2 (ps 0); have h1 := hardy f.2 (ps 1)
  --> h0 : Integrable (fun x => 1 / ‖x - ps 0‖ ^ 2 * ↑f x ^ 2) volume ∧ ∫ (x : Space), 1 / ‖x - ps 0‖ ^ 2 * ↑f x ^ 2 ≤ 4 * T ↑f
  --> h1 : Integrable (fun x => 1 / ‖x - ps 1‖ ^ 2 * ↑f x ^ 2) volume ∧ ∫ (x : Space), 1 / ‖x - ps 1‖ ^ 2 * ↑f x ^ 2 ≤ 4 * T ↑f
  have d0 := f0.2.2.2.2.2.1 0 (by simp); have d1 := f0.2.2.2.2.2.1 1 (by simp)
  --> d0 : 0 ≤ dlt 0;  d1 : 0 ≤ dlt 1
  have P := fun l (h : l<2) => (Ps.sum fun j k => Ps.one (c:=cc l j) (cap j k)).add (Ps.sum fun j k => Ps.one (c:= -wc l j) (f0.2.2.1 l h j k))
  --> P : ∀ l < 2, Ps fun f => ∑ i ∈ range 41, f (cc l i) (ca i) + ∑ i ∈ range (nw l), f (-wc l i) (wa l i)
  have := (I.add ((hT f.2).mul (4*(dlt 0+dlt 1)))).ale (((aah f f).add ((hi0 h0.1).mul (dlt 0))).add ((hi0 h1.1).mul (dlt 1))) (by
    --> ⊢ ∀ᵐ (x : Space), kc * ∑ d, pd d (↑f) x ^ 2 - (∑ l ∈ range 2, GS 41 (cc l) ca (ps l) x) * ↑f x ^ 2 + 4 * (dlt 0 + dlt 1) * ∑ d, pd d (↑f) x ^ 2 ≤ 0.499984 * ∑ d, pd d (↑f) x * pd d (↑f) x - WW x * ↑f x * ↑f x + dlt 0 * (1 / ‖x - ps 0‖ ^ 2 * ↑f x ^ 2) + dlt 1 * (1 / ‖x - ps 1‖ ^ 2 * ↑f x ^ 2)
    filter_upwards [Measure.ae_ne volume (ps 0),Measure.ae_ne volume (ps 1)] with x p q
    --> x : Space;  p : x ≠ ps 0;  q : x ≠ ps 1
    have := mul_nonneg (add_nonneg ((P 0 (by simp)).rad 100000 0.0 _ d0 fr22 _ x (norm_sub_pos_iff.2 p)) ((P 1 (by simp)).rad 100000 0.0 _ d1 fr24 _ x (norm_sub_pos_iff.2 q))) (sq_nonneg (f.1 x))
    --> this : 0 ≤ (∑ i ∈ range 41, (fun c a => c * gs a (ps 0) x) (cc 0 i) (ca i) + ∑ i ∈ range (nw 0), (fun c a => c * gs a (ps 0) x) (-wc 0 i) (wa 0 i) + (0.0 / ‖x - ps 0‖ + dlt 0 / ‖x - ps 0‖ ^ 2) + (∑ i ∈ range 41, (fun c a => c * gs a (ps 1) x) (cc 1 i) (ca i) + ∑ i ∈ range (nw 1), (fun c a => c * gs a (ps 1) x) (-wc 1 i) (wa 1 i) + (0.0 / ‖x - ps 1‖ + dlt 1 / ‖x - ps 1‖ ^ 2))) * ↑f x ^ 2
    simp only [neg_mul,sum_neg_distrib] at this
    --> this : 0 ≤ (∑ x_1 ∈ range 41, cc 0 x_1 * gs (ca x_1) (ps 0) x + -∑ x_1 ∈ range (nw 0), wc 0 x_1 * gs (wa 0 x_1) (ps 0) x + … + (∑ x_1 ∈ range 41, cc 1 x_1 * gs (ca x_1) (ps 1) x + -∑ x_1 ∈ range (nw 1), wc 1 x_1 * gs (wa 1 x_1) (ps 1) x + …)) * ↑f x ^ 2
    simp only [WW,sum_range_succ _ 1,sum_range_one,GS,kc,← sq]; rw [show (0.0:ℝ)=0 by norm_num] at this; linear_combination this)
  --> this : (∫ (x : Space), kc * ∑ d, pd d (↑f) x ^ 2 - (∑ l ∈ range 2, GS 41 (cc l) ca (ps l) x) * ↑f x ^ 2) + 4 * (dlt 0 + dlt 1) * T ↑f ≤ ((aa f) f + dlt 0 * ∫ (x : Space), 1 / ‖x - ps 0‖ ^ 2 * ↑f x ^ 2) + dlt 1 * ∫ (x : Space), 1 / ‖x - ps 1‖ ^ 2 * ↑f x ^ 2
  linarith [mul_le_mul_of_nonneg_left h0.2 d0,mul_le_mul_of_nonneg_left h1.2 d1]

end Pf
end
noncomputable section
open MeasureTheory Finset Real Function
set_option maxHeartbeats 1000000 set_option maxRecDepth 10000 namespace Pf
open Numerics
variable [Fact Facts]
def lc {X : Type} [AddCommGroup X] [Module ℝ X] (n : ℕ) (c : ℕ → ℝ) (v : ℕ → X) := ∑ i ∈ range n, c i • v i
lemma lcm' {X : Type} [AddCommGroup X] [Module ℝ X] (B : X →ₗ[ℝ] ℝ) (n c v) : B (lc n c v) = ∑ i ∈ range n, c i*B (v i) := by simp [lc]
lemma lcb {X : Type} [AddCommGroup X] [Module ℝ X] (B : X →ₗ[ℝ] X →ₗ[ℝ] ℝ) (n c v w) : B (lc n c v) w = ∑ i ∈ range n, c i*B (v i) w := by simp [lc]
def gh (a : ℝ) (i : ℕ) : H1 := if h : 0<a then ⟨_,gH h (ps i)⟩ else 0
lemma ghe {a} (h : 0<a) (i) : (gh a i).1 = gs a (ps i) := by simp [gh,h]
def bb (i) := gh (ba i) i
def lp' (j x) := (4*ba j^2*‖x-ps j‖^2+ -6*ba j)*gs (ba j) (ps j) x
lemma lpe (j) : lp' j = ∑ d, (-2*ba j) • pd d (fun x => (x d-ps j d)*gs (ba j) (ps j) x) := by
  ext x; simp [pg1,lp',nsq,Fin.sum_univ_three]; /-> x : Space  ⊢ (long) -/ ring
def Ab (j : ℕ) : Pf.D1 := if h : j<nb then (-0.499984:ℝ) • ⟨lp' j,by rw [lpe]; exact sum_mem fun d _ => (D Space).smul_mem _ ((gH1 (f0.1 j h) _ d).2.2 _)⟩-ml WB (hd (bb j)) else 0
lemma Abe {j} (h : j<nb) (x) : Ab j x = -0.499984*lp' j x-WW x*gs (ba j) (ps j) x := by simp [Ab,h,ml,bb,ghe (f0.1 j h)]
lemma Aba {j} (h : j<nb) (f) : ip (Ab j) (hd f) = aa (bb j) f := by
  have p := f0.1 j h
  --> p : 0 < ba j
  have g := gH1 p (ps j)
  --> g : ∀ (e : Fin 3), (fun x => (x.ofLp e - (ps j).ofLp e) * gs (ba j) (ps j) x) ∈ H Space
  refine (((aah (bb j) f).add ((HI.sum univ fun d _ => ibp d (Hdf (g d)) (Hdf f.2) (g d).2.1.1 ((g d).2.2 _).1 f.2.2.1.2 (f.2.2.2 _).2).mul (0.499984*2*ba j))).cg (fun x => ?_) (by simp)).2
  --> x : Space
  --> ⊢ 0.499984 * ∑ d, pd d (↑(bb j)) x * pd d (↑f) x - WW x * ↑(bb j) x * ↑f x + 0.499984 * 2 * ba j * ∑ i, ((x.ofLp i - (ps j).ofLp i) * gs (ba j) (ps j) x * pd i (↑f) x + pd i (fun x => (x.ofLp i - (ps j).ofLp i) * gs (ba j) (ps j) x) x * ↑f x) = ↑(Ab j) x * ↑(hd f) x
  simp [Abe h,bb,ghe p,pg,lpe,Fin.sum_univ_three]; ring
lemma HI.W {g : Space → ℝ} {a : ℕ → ℕ → ℝ} (h : ∀ k l, 0≤wa k l → HI (fun x => g x*gs (wa k l) (ps k) x) (a k l)) : HI (fun x => g x*WW x) (∑ k ∈ range 2, ∑ l ∈ range (nw k), wc k l*a k l) :=
  (HI.rs fun k p => HI.lc fun l q => h k l (f0.2.2.1 k p l q)).cg (fun x => (mul_sum ..).symm) rfl
lemma gAe {a j} (p : 0<a) (h : j<nb) (i) : HI (fun x => Ab j x*gs a (ps i) x) (gA a i j) := by
  have q := add_pos p (f0.1 j h)
  --> q : 0 < a + ba j
  refine (((g3m q le_rfl (ps i) (ps j) 0 (4*ba j^2) (-6*ba j)).mul (-0.499984)).sub (HI.W fun k l r => g3 q r (ps i) (ps j) (ps k))).cg (fun x => ?_) ?_
  --> x : Space
  --> ⊢ -0.499984 * (gs a (ps i) x * gs (ba j) (ps j) x * gs 0 0 x * (4 * ba j ^ 2 * ‖x - ps j‖ ^ 2 + -6 * ba j)) - gs a (ps i) x * gs (ba j) (ps j) x * WW x = ↑(Ab j) x * gs a (ps i) x
  · rw [Abe h,lp',show gs 0 0 x=1 by simp [gs]]; /-> ⊢ -0.499984 * (gs a (ps i) x * gs (ba j) (ps j) x * 1 * …) - … = (-0.499984 * ((4 * ba j ^ 2 * ‖x - ps j‖ ^ 2 + -6 * ba j) * gs (ba j) (ps j) x) - WW x * gs (ba j) (ps j) x) * gs a (ps i) x -/ ring
  · simp only [gA,← dse]; congr 1; simp only [o3,ov,zero_mul,add_zero]; field_simp; /-> ⊢ -(ba j * vol (a + ba j) * (ba j * 4 * (a * ds i j * (a + ba j - ba j) * 2 + (a + ba j) * 3) + -((a + ba j) ^ 2 * 2 * 6))) = a * ba j * vol (a + ba j) * 2 * ((a + ba j) * 6 - a * ba j * ds i j * 4) -/ ring
lemma symS {α} (s : Finset α) (k : α → ℕ) (f : α → α → ℝ) (h : ∀ a b, f a b=f b a) : ∑ a ∈ s, ∑ b ∈ s, (if k b<k a then 2*f a b else if k b=k a then f a b else 0) = ∑ a ∈ s, ∑ b ∈ s, f a b := by
  let g (a b) := if k b<k a then 2*f a b else if k b=k a then f a b else 0
  have e (a b) : f a b=(g a b+g b a)/2 := by simp only [g,h b a]; /-> ⊢ f a b = ((if k b < k a then 2 * f a b else if k b = k a then f a b else 0) + if k a < k b then 2 * f a b else if k a = k b then f a b else 0) / 2 -/ split_ifs <;> first | (exfalso; omega) | ring
  change ∑ a ∈ s, ∑ b ∈ s, g a b=_
  --> ⊢ ∑ a ∈ s, ∑ b ∈ s, g a b = ∑ a ∈ s, ∑ b ∈ s, f a b
  clear_value g
  simp only [e,← sum_div,sum_add_distrib]; /-> ⊢ ∑ a ∈ s, ∑ b ∈ s, g a b = (∑ x ∈ s, ∑ x_1 ∈ s, g x x_1 + ∑ x ∈ s, ∑ x_1 ∈ s, g x_1 x) / 2 -/ linarith only [sum_comm (s:=s) (t:=s) (f:=g)]
lemma sym4 (f : ℕ → ℕ → ℕ → ℕ → ℝ) (h : ∀ k l m t, f k l m t=f m t k l) : ∑ k ∈ range 2, ∑ l ∈ range (nw k), wc k l*∑ m ∈ range 2, ∑ t ∈ range (nw m), (if t<l then 2*(wc m t*f k l m t) else if t=l then wc m t*f k l m t else 0) = ∑ k ∈ range 2, ∑ l ∈ range (nw k), wc k l*∑ m ∈ range 2, ∑ t ∈ range (nw m), wc m t*f k l m t := by
  have := symS ((range 2).sigma fun k => range (nw k)) (fun a => a.2) (fun a b => wc a.1 a.2*(wc b.1 b.2*f a.1 a.2 b.1 b.2)) (fun a b => by rw [h]; /-> a b : (_ : ℕ) × ℕ  ⊢ wc a.fst a.snd * (wc b.fst b.snd * f b.fst b.snd a.fst a.snd) = wc b.fst b.snd * (wc a.fst a.snd * f b.fst b.snd a.fst a.snd) -/ ring)
  simp only [sum_sigma] at this
  --> this : (∑ x ∈ range 2, ∑ x_1 ∈ range (nw x), ∑ x_2 ∈ range 2, ∑ x_3 ∈ range (nw x_2), if x_3 < x_1 then 2 * (wc x x_1 * (wc x_2 x_3 * f x x_1 x_2 x_3)) else if x_3 = x_1 then wc x x_1 * (wc x_2 x_3 * f x x_1 x_2 x_3) else 0) = ∑ x ∈ range 2, ∑ x_1 ∈ range (nw x), ∑ x_2 ∈ range 2, ∑ x_3 ∈ range (nw x_2), wc x x_1 * (wc x_2 x_3 * f x x_1 x_2 x_3)
  simp only [mul_sum]; rw [← this]
  --> ⊢ (∑ x ∈ range 2, ∑ x_1 ∈ range (nw x), ∑ x_2 ∈ range 2, ∑ i ∈ range (nw x_2), wc x x_1 * if i < x_1 then 2 * (wc x_2 i * f x x_1 x_2 i) else if i = x_1 then wc x_2 i * f x x_1 x_2 i else 0) = ∑ x ∈ range 2, ∑ x_1 ∈ range (nw x), ∑ x_2 ∈ range 2, ∑ x_3 ∈ range (nw x_2), if x_3 < x_1 then 2 * (wc x x_1 * (wc x_2 x_3 * f x x_1 x_2 x_3)) else if x_3 = x_1 then wc x x_1 * (wc x_2 x_3 * f x x_1 x_2 x_3) else 0
  exact rc fun _ _ => rc fun _ _ => rc fun _ _ => rc fun _ _ => by split_ifs <;> ring
lemma AAeo {i j} (h : i<nb) (k : j<nb) : ip (Ab i) (Ab j) = AA0o i j := by
  have t : ∀ i<nb, ∀ j<nb, HI (fun x => gs (ba i) (ps i) x*lp' j x*WW x) (TW i j) := fun i h j k => HI.W fun m l r =>
    (g3m (add_pos (f0.1 i h) (f0.1 j k)) r (ps i) (ps j) (ps m) (4*ba j^2) (-6*ba j)).cg (fun x => by rw [lp']; ring) (by simp only [lap,dse]; /-> h✝ : i✝ < nb;  k✝ : j✝ < nb;  m l : ℕ;  r : 0 ≤ wa m l  ⊢ (long) -/ ring)
  have q := add_pos (f0.1 i h) (f0.1 j k)
  --> q : 0 < ba i + ba j
  have w := HI.W fun k l r => (HI.W fun m t s => g4 q r s (ps i) (ps j) (ps k) (ps m)).cg (fun _ => mul_right_comm ..) rfl
  --> w : HI (fun x => gs (ba i) (ps i) x * gs (ba j) (ps j) x * WW x * WW x) (∑ k ∈ range 2, ∑ l ∈ range (nw k), wc k l * ∑ k_1 ∈ range 2, ∑ l_1 ∈ range (nw k_1), wc k_1 l_1 * o4 (ba i + ba j + wa k l + wa k_1 l_1) (ba i * ba j * ‖ps i - ps j‖ ^ 2 + wa k l * (ba i * ‖ps i - ps k‖ ^ 2 + ba j * ‖ps j - ps k‖ ^ 2) + wa k_1 l_1 * (ba i * ‖ps i - ps k_1‖ ^ 2 + ba j * ‖ps j - ps k_1‖ ^ 2 + wa k l * ‖ps k - ps k_1‖ ^ 2)))
  refine ((((((m4 q (ct (ba i) (ba j) (ps i) (ps j)) (ps i) (ps j) (4*ba i^2) (-6*ba i) (4*ba j^2) (-6*ba j)).mul _).cg (fun x => by rw [← mul_assoc,← gmul q]) (rfl (a:=rexp (-(ba i*ba j/(ba i+ba j))*‖ps i-ps j‖^2)*_)) |>.mul (0.499984^2)).add (((t i h j k).add (t j k i h)).mul 0.499984)).add w).cg (fun x => ?_) ?_).2
  --> x : Space
  --> ⊢ 0.499984 ^ 2 * (gs (ba i) (ps i) x * gs (ba j) (ps j) x * ((4 * ba i ^ 2 * ‖x - ps i‖ ^ 2 + -6 * ba i) * (4 * ba j ^ 2 * ‖x - ps j‖ ^ 2 + -6 * ba j))) + 0.499984 * (gs (ba i) (ps i) x * lp' j x * WW x + gs (ba j) (ps j) x * lp' i x * WW x) + gs (ba i) (ps i) x * gs (ba j) (ps j) x * WW x * WW x = ↑(Ab i) x * ↑(Ab j) x
  · simp only [Abe h,Abe k,lp']; ring
  · simp only [AA0o,ctd q,← dse,ds0,dsc j i,ov]; congr 3; field_simp; ring
lemma AAe {i j} (h : i<nb) (k : j<nb) : ip (Ab i) (Ab j) = AA0 i j := by
  rw [AAeo h k]; simp only [AA0,AA0o]; congr 1; symm; apply sym4; intros; /-> ⊢ o4 (ba i + ba j + wa k✝ l✝ + wa m✝ t✝) (ba i * ba j * ds i j + wa k✝ l✝ * (ba i * ds i k✝ + ba j * ds j k✝) + wa m✝ t✝ * (ba i * ds i m✝ + ba j * ds j m✝ + wa k✝ l✝ * ds k✝ m✝)) = o4 (ba i + ba j + wa m✝ t✝ + wa k✝ l✝) (ba i * ba j * ds i j + wa m✝ t✝ * (ba i * ds i m✝ + ba j * ds j m✝) + wa k✝ l✝ * (ba i * ds i k✝ + ba j * ds j k✝ + wa m✝ t✝ * ds m✝ k✝)) -/ congr 1 <;> first | ring1 | (rename_i a b c d; rw [dsc a c]; ring)
lemma fap : ∀ i<5, 0<fa i := f0.2.1
def ph : Pf.D1 := lc 5 fc fun l => hd (gh (fa l) 0)
lemma phe (x) : ph x = ∑ l ∈ range 5, fc l*gs (fa l) (ps 0) x := by simp [ph,lc]; /-> ⊢ ∑ c ∈ range 5, fc c * ↑(gh (fa c) 0) x = ∑ l ∈ range 5, fc l * gs (fa l) (ps 0) x -/ exact rc fun l h => by rw [ghe (fap l h)]
lemma ph1 : ip ph ph = 1 := by
  refine ((HI.lc2 (fun _ => 1) fc fc fun i h j k => (g2 (add_pos (fap i h) (fap j k)) (ps 0) (ps 0)).cg (g:=fun x => 1*gs (fa i) (ps 0) x*gs (fa j) (ps 0) x) (by simp) rfl).cg (by simp [phe]) ?_).2
  --> ⊢ ∑ i ∈ range 5, fc i * ∑ j ∈ range 5, fc j * ov (fa i) (fa j) (‖ps 0 - ps 0‖ ^ 2) = 1
  simp [ov,fc,div_mul_eq_mul_div,← sum_div,← mul_div_assoc]; rw [div_div,mul_self_sqrt fP.1.le]; /-> ⊢ (∑ i ∈ range 5, fc0 i * ∑ i_1 ∈ range 5, fc0 i_1 * vol (fa i + fa i_1)) / fn = 1 -/ exact div_self fP.1.ne'
def RR (x) := ∑ k ∈ range nk, ∑ i ∈ range (np k), ∑ j ∈ range (np k), hc k i j*gs (ha k i j) (ps 0) x
lemma hap {k i j} (h : k<nk) (a : i<np k) (b : j<np k) : 0≤ha k i j := by
  obtain ⟨_,u,p,_⟩ := f1 k h; have := p i a; have := p j b; unfold ha; /-> left✝ : 0 < kw k;  u : 0 < ku k;  p : ∀ i < np k, 0 ≤ pa k i;  right✝ : (∀ l < 2, ∀ i < nq k l, 0 < qa k l i) ∧ (nq k 1 = 0 ∨ ∀ i < np k, pa k i = 0);  this✝ : 0 ≤ pa k i;  this : 0 ≤ pa k j  ⊢ 0 ≤ (pa k i + pa k j) * (2 * ku k) / (pa k i + pa k j + 2 * ku k) -/ positivity
lemma RB : Bd RR := .rs fun _ h => .rs fun _ a => .rs fun _ b => (Bd.const _).mul (gsB (hap h a b) _)
def vv (J : ℕ) : Pf.D1 := if J<nb then hd (bb J) else if J<nb+nb then Ab (J-nb) else if J=nb+nb then ph else ml RB ph
lemma phI {g : Space → ℝ} {v : ℝ → ℝ} (h : ∀ a, 0<a → HI (fun x => g x*gs a (ps 0) x) (v a)) : HI (fun x => ph x*g x) (∑ l ∈ range 5, fc l*v (fa l)) ∧ HI (fun x => ml RB ph x*g x) (∑ k ∈ range nk, ∑ i ∈ range (np k), ∑ j ∈ range (np k), hc k i j*∑ l ∈ range 5, fc l*v (ha k i j+fa l)) := by
  refine ⟨(HI.lc fun l p => h _ (fap l p)).cg (fun x => by rw [phe,mul_comm]) rfl,(HI.rs fun k c => HI.rs fun i a => HI.rs fun j b => (HI.lc fun l p => h _ (add_pos_of_nonneg_of_pos (hap c a b) (fap l p))).mul _).cg (fun x => ?_) rfl⟩
  --> x : Space
  --> ⊢ ∑ i ∈ range nk, ∑ i_1 ∈ range (np i), ∑ i_2 ∈ range (np i), hc i i_1 i_2 * (g x * ∑ i_3 ∈ range 5, fc i_3 * gs (ha i i_1 i_2 + fa i_3) (ps 0) x) = ↑(ml ⋯ ph) x * g x
  simp only [ml,RR,sum_mul,gadd,mul_left_comm (fc _),← mul_sum,← phe]; /-> ⊢ ∑ x_1 ∈ range nk, ∑ x_2 ∈ range (np x_1), ∑ x_3 ∈ range (np x_1), hc x_1 x_2 x_3 * (g x * (gs (ha x_1 x_2 x_3) (ps 0) x * ↑ph x)) = ∑ x_1 ∈ range nk, ∑ x_2 ∈ range (np x_1), ∑ i ∈ range (np x_1), hc x_1 x_2 i * gs (ha x_1 x_2 i) (ps 0) x * ↑ph x * g x -/ exact rc fun _ _ => rc fun _ _ => rc fun _ _ => by ring
lemma gve (I J) (a) (p : 0<a) : HI (fun x => vv J x*gs a (ps I) x) (gv a I J) := by
  have := phI fun b q => g2 (add_pos p q) (ps I) (ps 0)
  --> this : HI (fun x => ↑ph x * gs a (ps I) x) (∑ l ∈ range 5, fc l * ov a (fa l) (‖ps I - ps 0‖ ^ 2)) ∧ HI (fun x => ↑(ml ⋯ ph) x * gs a (ps I) x) (∑ k ∈ range nk, ∑ i ∈ range (np k), ∑ j ∈ range (np k), hc k i j * ∑ l ∈ range 5, fc l * ov a (ha k i j + fa l) (‖ps I - ps 0‖ ^ 2))
  simp only [vv,gv,dse]; split_ifs with h k
  --> h : J < nb  ⊢ HI (fun x => ↑(hd (bb J)) x * gs a (ps I) x) (ov a (ba J) (‖ps I - ps J‖ ^ 2))
  · exact (g2 (add_pos p (f0.1 J h)) _ _).cg (fun x => by simp [bb,ghe (f0.1 J h),mul_comm]) rfl
  --> h : ¬J < nb;  k : J < nb + nb  ⊢ HI (fun x => ↑(Ab (J - nb)) x * gs a (ps I) x) (gA a I (J - nb))
  exacts [gAe p (by omega) I,this.1,this.2]
lemma G0e (I J) : G0 (max I J) (min I J) = ip (vv I) (vv J) := by
  wlog h : J≤I
  --> this : ∀ [inst : Fact Facts] (I J : ℕ), J ≤ I → G0 (max I J) (min I J) = (ip (vv I)) (vv J)
  --> h : ¬J ≤ I
  · rw [max_comm,min_comm,ipc]; /-> ⊢ G0 (max J I) (min J I) = (ip (vv J)) (vv I) -/ exact this _ _ (by omega)
  --> h : J ≤ I
  rw [max_eq_left h,min_eq_right h,G0,if_neg (by omega)]; split_ifs with a b c
  --> a : J < nb  ⊢ gv (ba J) J I = (ip (vv I)) (vv J)
  · rw [← (gve J I _ (f0.1 J a)).2,vv.eq_1 J,if_pos a]; /-> ⊢ ∫ (x : Space), (fun x => ↑(vv I) x * gs (ba J) (ps J) x) x = (ip (vv I)) (hd (bb J)) -/ simp [ipd,bb,ghe (f0.1 J a)]
  --> a : ¬J < nb;  b : I < nb + nb  ⊢ AA0 (I - nb) (J - nb) = (ip (vv I)) (vv J)
  · rw [vv,vv,if_neg (by omega),if_pos b,if_neg a,if_pos (by omega),AAe] <;> omega
  --> a : ¬J < nb;  b : ¬I < nb + nb;  c : I = nb + nb
  --> ⊢ ∑ l ∈ range 5, fc l * gv (fa l) 0 J = (ip (vv I)) (vv J)
  · rw [vv,if_neg (by omega),if_neg b,if_pos c]; /-> ⊢ ∑ l ∈ range 5, fc l * gv (fa l) 0 J = (ip ph) (vv J) -/ exact (phI (gve 0 J)).1.2.symm
  --> a : ¬J < nb;  b : ¬I < nb + nb;  c : ¬I = nb + nb
  --> ⊢ ∑ k ∈ range nk, ∑ i ∈ range (np k), ∑ j ∈ range (np k), hc k i j * ∑ l ∈ range 5, fc l * gv (ha k i j + fa l) 0 J = (ip (vv I)) (vv J)
  · rw [vv,if_neg (by omega),if_neg b,if_neg c]; /-> ⊢ … = (ip (ml ⋯ ph)) (vv J) -/ exact (phI (gve 0 J)).2.2.symm
def v1 (i) := lc M (V i) vv
def v2 (i) := lc M (Fm i) v1
def xx (i) := lc nb (Xm i) bb
lemma G1e (i j) : G1 i j=ip (v1 i) (v1 j) := by rw [v1,v1,lcm' (ip _)]; /-> ⊢ G1 i j = ∑ i_1 ∈ range M, V j i_1 * (ip (lc M (V i) vv)) (vv i_1) -/ simp only [lcb,G1,G1h,G0e]
lemma G2e (i j) : G2 i j=ip (v2 i) (v2 j) := by rw [v2,v2,lcm' (ip _)]; simp only [lcb,G2,G2h,G1e]
lemma Qe (i j) : Q i j=aa (xx i) (xx j) := by
  rw [xx,xx,lcm' (aa _)]; simp only [lcb,Q,Qh]; refine rc fun l a => congrArg _ (rc fun k b => congrArg _ ?_)
  --> l : ℕ;  a : l < nb;  k : ℕ;  b : k < nb  ⊢ G0 (nb + l) k = (aa (bb k)) (bb l)
  have := G0e (nb+l) k; rw [max_eq_left (by omega),min_eq_right (by omega)] at this
  --> this : G0 (nb + l) k = (ip (vv (nb + l))) (vv k)
  rw [this,aac,← Aba a]; /-> ⊢ (ip (vv (nb + l))) (vv k) = (ip (Ab l)) (hd (bb k)) -/ simp [vv,a,b]
lemma sM {X : Type} [AddCommMonoid X] (f : ℕ → X) : ∑ i ∈ range M, f i = ∑ i : Fin nb, f i+∑ i : Fin nb, f (nb+i)+f (nb+nb)+f (nb+nb+1) := by
  rw [M,sum_range_succ,sum_range_succ,sum_range_add,sum_range,sum_range]
lemma nbf (i : Fin nb) : ¬nb ≤ i.val := by omega
lemma nbl : ¬nb+nb+1<nb := by omega
lemma v1a {i} (h : i<nb) : v1 i = lc nb (Em i) fun j => hd (bb j) := by rw [v1,lc,sM]; /-> ⊢ ∑ i_1, V i ↑i_1 • vv ↑i_1 + ∑ i_1, V i (nb + ↑i_1) • vv (nb + ↑i_1) + V i (nb + nb) • vv (nb + nb) + V i (nb + nb + 1) • vv (nb + nb + 1) = lc nb (Em i) fun j => hd (bb j) -/ simp [V,h,vv,nbl,lc,sum_range]
lemma v1b {i} (h : i<nb) (f) : ip (v1 (nb+i)) (hd f) = aa (xx i) f := by rw [v1,lcb,sM]; /-> ⊢ ∑ i_1, V (nb + i) ↑i_1 * (ip (vv ↑i_1)) (hd f) + ∑ i_1, V (nb + i) (nb + ↑i_1) * (ip (vv (nb + ↑i_1))) (hd f) + V (nb + i) (nb + nb) * (ip (vv (nb + nb))) (hd f) + V (nb + i) (nb + nb + 1) * (ip (vv (nb + nb + 1))) (hd f) = (aa (xx i)) f -/ simp [V,h,vv,nbl,xx,lcb,sum_range,Aba,nbf]
lemma v1c : v1 (nb+nb)=ph := by simp [v1,lc,V,dee,M]; /-> ⊢ vv (nb + nb) = ph -/ simp [vv]
lemma v1d : v1 (nb+nb+1)=ml RB ph := by simp [v1,lc,V,dee,M,nbl]; /-> ⊢ vv (nb + nb + 1) = ml ⋯ ph -/ simp [vv,nbl]
lemma lcq {X : Type} [AddCommGroup X] [Module ℝ X] (B : X →ₗ[ℝ] X →ₗ[ℝ] ℝ) (n c v) : B (lc n c v) (lc n c v) = ∑ i ∈ range n, ∑ j ∈ range n, c i*B (v i) (v j)*c j := by
  rw [lcb]; simp only [lcm',mul_sum]; /-> ⊢ ∑ x ∈ range n, ∑ i ∈ range n, c x * (c i * (B (v x)) (v i)) = … -/ exact rc fun _ _ => rc fun _ _ => by ring
lemma deq (n) (c : ℕ → ℝ) : ∑ i ∈ range n, ∑ j ∈ range n, c i*de i j*c j = ∑ i ∈ range n, c i*c i := rc fun i h => by simp [dee,h]
lemma leh0 (f) : 0≤aa f f+∑ k ∈ range 6, aa (xx k) f^2 := by
  obtain ⟨s,L,a,b⟩ := count
  --> s : Finset ℕ;  L : ℕ → ↥H1 →ₗ[ℝ] ℝ;  a : #s ≤ 6
  --> b : ∀ (f : ↥H1), (∀ l ∈ s, (L l) f = 0) → 0 ≤ (aa f) f
  have q : ∀ c : Fin 6 → ℝ, aa (∑ i, c i • xx i) (∑ i, c i • xx i)+∑ i, c i*c i≤0 := fun c => by
    --> c : Fin 6 → ℝ  ⊢ (aa (∑ i, c i • xx ↑i)) (∑ i, c i • xx ↑i) + ∑ i, c i * c i ≤ 0
    have := fP.2.2.2.1 fun i => if h : i<6 then c ⟨i,h⟩ else 0
    --> this : 0 ≤ ∑ i ∈ range 6, ∑ j ∈ range 6, (if h : i < 6 then c ⟨i, h⟩ else 0) * (fun i j => -Q i j - de i j) i j * if h : j < 6 then c ⟨j, h⟩ else 0
    simp only [mul_sub,sub_mul,sum_sub_distrib,deq,mul_neg,neg_mul,sum_neg_distrib,Qe,← lcq] at this
    --> this : 0 ≤ -(aa (lc 6 (fun i => if h : i < 6 then c ⟨i, h⟩ else 0) xx)) (lc 6 (fun i => if h : i < 6 then c ⟨i, h⟩ else 0) xx) - ∑ i ∈ range 6, (if h : i < 6 then c ⟨i, h⟩ else 0) * if h : i < 6 then c ⟨i, h⟩ else 0
    simp only [lc,sum_range,Fin.is_lt,dite_true] at this; /-> this : 0 ≤ -(aa (∑ x, c ⟨↑x, ⋯⟩ • xx ↑x)) (∑ x, c ⟨↑x, ⋯⟩ • xx ↑x) - ∑ x, c ⟨↑x, ⋯⟩ * c ⟨↑x, ⋯⟩ -/ linarith
  let A : (Fin 6 → ℝ) →ₗ[ℝ] (s → ℝ) := (LinearMap.pi fun l : s => L l) ∘ₗ Fintype.linearCombination ℝ fun i : Fin 6 => xx i
  have i : Injective A := (injective_iff_map_eq_zero A).2 fun c e => by
    --> c : Fin 6 → ℝ;  e : A c = 0  ⊢ c = 0
    have := b (∑ i, c i • xx i) fun l m => congrFun e ⟨l,m⟩
    --> this : 0 ≤ (aa (∑ i, c i • xx ↑i)) (∑ i, c i • xx ↑i)
    ext i; /-> i : Fin 6  ⊢ c i = 0 i -/ exact mul_self_eq_zero.1 (le_antisymm (by linarith [q c,single_le_sum (fun i _ => mul_self_nonneg (c i)) (mem_univ i)]) (mul_self_nonneg _))
  obtain ⟨c,e⟩ := (LinearMap.injective_iff_surjective_of_finrank_eq_finrank ((LinearMap.finrank_le_finrank_of_injective i).antisymm (by simpa using a))).1 i fun l => L l f
  --> c : Fin 6 → ℝ;  e : A c = fun l => (L ↑l) f
  have u := b (f-∑ i, c i • xx i) fun l m => by rw [map_sub,sub_eq_zero]; /-> l : ℕ;  m : l ∈ s  ⊢ (L l) f = (L l) (∑ i, c i • xx ↑i) -/ exact (congrFun e ⟨l,m⟩).symm
  --> u : 0 ≤ (aa (f - ∑ i, c i • xx ↑i)) (f - ∑ i, c i • xx ↑i)
  have v := q c
  --> v : (aa (∑ i, c i • xx ↑i)) (∑ i, c i • xx ↑i) + ∑ i, c i * c i ≤ 0
  have w : 0≤∑ i, c i*c i+2*aa (∑ i, c i • xx i) f+∑ k ∈ range 6, aa (xx k) f^2 := by
    lin; simp only [sum_range,mul_sum,← sum_add_distrib]; /-> ⊢ 0 ≤ ∑ x, (c x * c x + 2 * (c x * (aa (xx ↑x)) f) + (aa (xx ↑x)) f ^ 2) -/ exact sum_nonneg fun i _ => by linarith [sq_nonneg (c i+aa (xx i) f)]
  simp only [map_sub,LinearMap.sub_apply,aac f (Finset.sum ..)] at u; /-> u : 0 ≤ (aa f) f - (aa (∑ i, c i • xx ↑i)) f - ((aa (∑ i, c i • xx ↑i)) f - (aa (∑ i, c i • xx ↑i)) (∑ i, c i • xx ↑i)) -/ linarith
def qf (n : ℕ) (A : ℕ → ℕ → ℝ) (c : ℕ → ℝ) := ∑ i ∈ range n, ∑ j ∈ range n, c i*A i j*c j
lemma qfs (n m) (d : ℕ → ℝ) (F : ℕ → ℕ → ℝ) (c) : qf n (fun i j => ∑ k ∈ range m, d k*(F k i*F k j)) c = ∑ k ∈ range m, d k*(∑ i ∈ range n, F k i*c i)^2 := by
  simp only [qs]; rw [sum_comm,sum_product]; simp only [qf,mul_sum,sum_mul]; /-> ⊢ ∑ x ∈ range n, ∑ x_1 ∈ range n, ∑ i ∈ range m, c x * (d i * (F i x * F i x_1)) * c x_1 = ∑ x ∈ range n, ∑ x_1 ∈ range n, ∑ x_2 ∈ range m, c x * c x_1 * (d x_2 * F x_2 x * F x_2 x_1) -/ exact rc fun _ _ => rc fun _ _ => rc fun _ _ => by ring
lemma leh (f) : qf nb M1 (fun i => aa (xx i) f) ≤ aa f f := by
  set b := fun i => aa (xx i) f with hb
  --> ⊢ qf nb M1 b ≤ (aa f) f
  have h := leh0 (f-lc nb (fun i => Numerics.mk i*b i) xx)
  --> h : 0 ≤ (aa (f - lc nb (fun i => Numerics.mk i * b i) xx)) (f - lc nb (fun i => Numerics.mk i * b i) xx) + ∑ k ∈ range 6, (aa (xx k)) (f - lc nb (fun i => Numerics.mk i * b i) xx) ^ 2
  have e := qfs nb 6 (fun _ => 1) Lm b; simp only [one_mul] at e
  --> e : qf nb (fun i j => ∑ x ∈ range 6, Lm x i * Lm x j) b = ∑ x ∈ range 6, (∑ i ∈ range nb, Lm x i * b i) ^ 2
  rw [rc (g:=fun k => (∑ i ∈ range nb, Lm k i*b i)^2) fun k l => by simp [lcm',Lm,sub_mul,dee,l.trans_le f0.2.2.2.1,Qe,mul_assoc,hb]; congr 2; exact rc fun _ _ => by ring,← e] at h
  --> h : 0 ≤ … + qf nb (fun i j => ∑ x ∈ range 6, Lm x i * Lm x j) b
  simp only [map_sub,LinearMap.sub_apply,aac f (lc ..)] at h; rw [lcq,lcb] at h
  --> h : 0 ≤ (aa f) f - ∑ i ∈ range nb, Numerics.mk i * b i * (aa (xx i)) f - (∑ i ∈ range nb, Numerics.mk i * b i * (aa (xx i)) f - ∑ i ∈ range nb, ∑ j ∈ range nb, Numerics.mk i * b i * (aa (xx i)) (xx j) * (Numerics.mk j * b j)) + …
  have : qf nb M1 b = 2*∑ i ∈ range nb, Numerics.mk i*b i*aa (xx i) f-∑ i ∈ range nb, ∑ j ∈ range nb, Numerics.mk i*b i*aa (xx i) (xx j)*(Numerics.mk j*b j)-qf nb (fun i j => ∑ k ∈ range 6, Lm k i*Lm k j) b := by
    simp only [qf,M1,mul_sub,sub_mul,sum_sub_distrib,Qe]; congr 2
    --> ⊢ ∑ x ∈ range nb, ∑ x_1 ∈ range nb, b x * (de x x_1 * (2 * Numerics.mk x)) * b x_1 = …
    · rw [mul_sum]; /-> ⊢ … = ∑ i ∈ range nb, 2 * (Numerics.mk i * b i * (aa (xx i)) f) -/ exact rc fun i h => by simp [dee,h,hb]; /-> i : ℕ;  h : i < nb  ⊢ (aa (xx i)) f * (2 * Numerics.mk i) * (aa (xx i)) f = 2 * (Numerics.mk i * (aa (xx i)) f * (aa (xx i)) f) -/ ring
    --> ⊢ ∑ x ∈ range nb, ∑ x_1 ∈ range nb, b x * (Numerics.mk x * (aa (xx x)) (xx x_1) * Numerics.mk x_1) * b x_1 = …
    · exact rc fun _ _ => rc fun _ _ => by ring
  linarith
lemma bes0 {n} {v : ℕ → Pf.D1} (h : psd n fun i j => de i j-ip (v i) (v j)) (f) : ip (f-lc n (fun i => ip (v i) f) v) (f-lc n (fun i => ip (v i) f) v) ≤ ip f f-∑ i ∈ range n, ip (v i) f*ip (v i) f := by
  have := h fun i => ip (v i) f
  --> this : 0 ≤ ∑ i ∈ range n, ∑ j ∈ range n, (ip (v i)) f * (fun i j => de i j - (ip (v i)) (v j)) i j * (ip (v j)) f
  simp only [mul_sub,sub_mul,sum_sub_distrib,deq,← lcq] at this
  --> this : 0 ≤ ∑ i ∈ range n, (ip (v i)) f * (ip (v i)) f - (ip (lc n (fun i => (ip (v i)) f) v)) (lc n (fun i => (ip (v i)) f) v)
  lin; rw [ipc f (lc ..),lcb ip _ _ _ f]; /-> ⊢ … - (∑ i ∈ range n, (ip (v i)) f * (ip (v i)) f - (ip (lc n (fun i => (ip (v i)) f) v)) (lc n (fun i => (ip (v i)) f) v)) ≤ (ip f) f - ∑ i ∈ range n, (ip (v i)) f * (ip (v i)) f -/ linarith
lemma P1' : psd nb fun i j => de i j-ip (v1 i) (v1 j) := by simpa only [G1e] using fP.2.1
lemma parp (i) (h : i<5 := by simp) : 0<par i := f0.2.2.2.2.1 i h
lemma one (f) {μ : ℝ} (p : 0≤μ) : 2*par 0*(1+par 1)*qf nb Ke (fun i => ip (v1 i) (hd f))-ka*∑ i ∈ range nb, ip (v1 i) (hd f)*ip (v1 i) (hd f) ≤ aa f f+μ*ip (hd f) (hd f)+par 0^2*sg*(2/par 2)*(ip ph (hd f)*ip ph (hd f))+2*par 0*(ip (ml RB ph) (hd f)*ip ph (hd f))+∑ k ∈ range M, max (dv k-μ) 0*(ip (v2 k) (hd f)*ip (v2 k) (hd f)) := by
  let c (i) := ip (v1 i) (hd f)
  have a : 0≤qf M MM c+qf M (fun i j => ∑ k ∈ range M, dv k*(Fm k i*Fm k j)) c := by simpa only [qf,mul_add,add_mul,sum_add_distrib] using fP.2.2.2.2 c
  have e : qf M MM c = qf nb M0 c+qf nb M1 (fun i => aa (xx i) f)+par 0^2*sg*(2/par 2)*(ip ph (hd f)*ip ph (hd f))+2*par 0*(ip (ml RB ph) (hd f)*ip ph (hd f)) := by
    have x : ∀ i : Fin nb, nb+nb≠i ∧ nb≠i := fun i => by omega
    simp only [qf,sM]; simp [MM,nbf,nbl,dee,x,sum_range,c,v1b,v1c,v1d]; /-> ⊢ ∑ x, ∑ x_1, (ip (v1 ↑x)) (hd f) * M0 ↑x ↑x_1 * (ip (v1 ↑x_1)) (hd f) + ∑ x, ∑ x_1, (aa (xx ↑x)) f * M1 ↑x ↑x_1 * (aa (xx ↑x_1)) f + (ip ph) (hd f) * (par 0 ^ 2 * sg * (2 / par 2)) * (ip ph) (hd f) + (ip (ml ⋯ ph)) (hd f) * (2 * par 0) * (ip ph) (hd f) = ∑ x, ∑ x_1, (ip (v1 ↑x)) (hd f) * M0 ↑x ↑x_1 * (ip (v1 ↑x_1)) (hd f) + ∑ x, ∑ x_1, (aa (xx ↑x)) f * M1 ↑x ↑x_1 * (aa (xx ↑x_1)) f + … + … -/ ring
  have g : qf nb M0 c = ka*∑ i ∈ range nb, c i*c i-2*par 0*(1+par 1)*qf nb Ke c := by
    rw [← deq]; simp only [qf,M0,mul_sum,← sum_sub_distrib]; /-> ⊢ ∑ i ∈ range nb, ∑ j ∈ range nb, c i * (de i j * ka - 2 * par 0 * (1 + par 1) * Ke i j) * c j = ∑ x ∈ range nb, ∑ x_1 ∈ range nb, (ka * (c x * de x x_1 * c x_1) - 2 * par 0 * (1 + par 1) * (c x * Ke x x_1 * c x_1)) -/ exact rc fun _ _ => rc fun _ _ => by ring
  have d := mul_nonneg p ((ipp _).trans (bes0 (n:=M) (v:=v2) (by simpa only [G2e] using fP.2.2.1) (hd f)))
  --> d : 0 ≤ μ * ((ip (hd f)) (hd f) - ∑ i ∈ range M, (ip (v2 i)) (hd f) * (ip (v2 i)) (hd f))
  rw [e,g,qfs] at a
  --> a : 0 ≤ (ka * ∑ i ∈ range nb, c i * c i - 2 * par 0 * (1 + par 1) * qf nb Ke c + qf nb M1 fun i => (aa (xx i)) f) + par 0 ^ 2 * sg * (2 / par 2) * ((ip ph) (hd f) * (ip ph) (hd f)) + 2 * par 0 * ((ip (ml ⋯ ph)) (hd f) * (ip ph) (hd f)) + ∑ k ∈ range M, dv k * (∑ i ∈ range M, Fm k i * c i) ^ 2
  have : ∑ k ∈ range M, dv k*(∑ i ∈ range M, Fm k i*c i)^2 ≤ ∑ k ∈ range M, (μ+max (dv k-μ) 0)*(ip (v2 k) (hd f)*ip (v2 k) (hd f)) := sum_le_sum fun k _ => by
    --> k : ℕ;  x✝ : k ∈ range M
    --> ⊢ dv k * (∑ i ∈ range M, Fm k i * c i) ^ 2 ≤ (μ + max (dv k - μ) 0) * ((ip (v2 k)) (hd f) * (ip (v2 k)) (hd f))
    rw [v2,lcb,sq]; /-> ⊢ dv k * ((∑ i ∈ range M, Fm k i * c i) * ∑ i ∈ range M, Fm k i * c i) ≤ (μ + max (dv k - μ) 0) * ((∑ i ∈ range M, Fm k i * (ip (v1 i)) (hd f)) * ∑ i ∈ range M, Fm k i * (ip (v1 i)) (hd f)) -/ exact mul_le_mul_of_nonneg_right (by linarith [le_max_left (dv k-μ) 0]) (mul_self_nonneg _)
  simp only [add_mul,sum_add_distrib,← mul_sum] at this
  --> this : … ≤ μ * ∑ i ∈ range M, (ip (v2 i)) (hd f) * (ip (v2 i)) (hd f) + ∑ x ∈ range M, max (dv x - μ) 0 * ((ip (v2 x)) (hd f) * (ip (v2 x)) (hd f))
  have l := leh f; simp only [c] at a this; /-> l : (qf nb M1 fun i => (aa (xx i)) f) ≤ (aa f) f;  a : 0 ≤ ((ka * ∑ x ∈ range nb, (ip (v1 x)) (hd f) * (ip (v1 x)) (hd f) - 2 * par 0 * (1 + par 1) * qf nb Ke fun i => (ip (v1 i)) (hd f)) + qf nb M1 fun i => (aa (xx i)) f) + … + … + ∑ x ∈ range M, dv x * (∑ x_1 ∈ range M, Fm x x_1 * (ip (v1 x_1)) (hd f)) ^ 2;  this : ∑ x ∈ range M, dv x * (∑ x_1 ∈ range M, Fm x x_1 * (ip (v1 x_1)) (hd f)) ^ 2 ≤ … -/ linarith

end Pf
end
noncomputable section
open MeasureTheory Finset Real Function
set_option maxHeartbeats 1000000 set_option maxRecDepth 10000 namespace Pf
open Numerics
abbrev Pm := Equiv.Perm (Fin 8)
def Pr (σ : Pm) := ∀ i, ((σ i).val<5 ↔ i.val<5)
open Classical in
def wt (σ : Pm) : ℝ := if Pr σ then ((Equiv.Perm.sign σ : ℤ) : ℝ) else 0
@[irreducible] def NN := ∑ σ : Pm, wt σ^2
lemma wt1 : wt 1=1 := by simp [wt,Pr]
lemma NNp : 0<NN := by unfold NN; /-> ⊢ 0 < ∑ σ, wt σ ^ 2 -/ exact sum_pos' (fun _ _ => sq_nonneg _) ⟨1,mem_univ _,by simp [wt1]⟩
lemma red (F : Pm → Pm → ℝ) (G : Pm → ℝ) (h : ∀ σ ρ, F σ (ρ*σ)=G ρ) : ∑ σ, wt σ*∑ τ, wt τ*F σ τ = NN*∑ ρ, wt ρ*G ρ := by
  rw [NN,sum_mul]; refine sum_congr rfl fun σ _ => ?_
  --> σ : Pm;  x✝ : σ ∈ univ  ⊢ wt σ * ∑ τ, wt τ * F σ τ = wt σ ^ 2 * ∑ ρ, wt ρ * G ρ
  rw [← Equiv.sum_comp (Equiv.mulRight σ),mul_sum,mul_sum]; refine sum_congr rfl fun ρ _ => ?_
  --> ρ : Pm;  x✝ : ρ ∈ univ
  --> ⊢ wt σ * (wt ((Equiv.mulRight σ) ρ) * F σ ((Equiv.mulRight σ) ρ)) = wt σ ^ 2 * (wt ρ * G ρ)
  by_cases p : Pr σ; swap; /-> p : ¬Pr σ -/ simp [wt,p]
  --> p : Pr σ
  have : Pr (ρ*σ) ↔ Pr ρ := by unfold Pr at *; rw [← σ.forall_congr_right (q:=fun i => (ρ i).val<5 ↔ i.val<5)]; /-> p : ∀ (i : Fin 8), ↑(σ i) < 5 ↔ ↑i < 5  ⊢ (∀ (i : Fin 8), ↑((ρ * σ) i) < 5 ↔ ↑i < 5) ↔ ∀ (a : Fin 8), ↑(ρ (σ a)) < 5 ↔ ↑(σ a) < 5 -/ simp only [p,Equiv.Perm.mul_apply]
  by_cases q : Pr ρ <;> simp [wt,p,q,this,h]; /-> q : Pr ρ  ⊢ ↑↑(Equiv.Perm.sign σ) * (↑↑(Equiv.Perm.sign ρ) * ↑↑(Equiv.Perm.sign σ) * G ρ) = ↑↑(Equiv.Perm.sign σ) ^ 2 * (↑↑(Equiv.Perm.sign ρ) * G ρ) -/ ring
lemma oci : ∀ m<2, ∀ t<2, ∀ i j : Fin 8, (j.val<5 ↔ i.val<5) → oc m i=oc t j → j=i := by unfold oc; /-> ⊢ ∀ m < 2, ∀ t < 2, ∀ (i j : Fin 8), (↑j < 5 ↔ ↑i < 5) → ((if ↑i = 2 ∨ ↑i = 7 then 4 + m else if ↑i < 2 then ↑i else if ↑i < 5 then ↑i - 1 else ↑i - 5) = if ↑j = 2 ∨ ↑j = 7 then 4 + t else if ↑j < 2 then ↑j else if ↑j < 5 then ↑j - 1 else ↑j - 5) → j = i -/ decide
lemma ocl : ∀ m<2, ∀ i : Fin 8, oc m i<6 := by unfold oc; /-> ⊢ ∀ m < 2, ∀ (i : Fin 8), (if ↑i = 2 ∨ ↑i = 7 then 4 + m else if ↑i < 2 then ↑i else if ↑i < 5 then ↑i - 1 else ↑i - 5) < 6 -/ decide
lemma fixd {m t} (a : m<2) (b : t<2) {ρ : Pm} {s : Finset (Fin 8)} {c : ℝ} (h : wt ρ*(c*∏ l ∈ s, de (oc m l) (oc t (ρ l)))≠0) : ∀ l∈s, ρ l=l := by
  simp only [mul_ne_zero_iff,prod_ne_zero_iff] at h
  --> h : wt ρ ≠ 0 ∧ c ≠ 0 ∧ ∀ a ∈ s, de (oc m ↑a) (oc t ↑(ρ a)) ≠ 0
  have p : Pr ρ := by by_contra n; /-> n : ¬Pr ρ  ⊢ False -/ exact h.1 (if_neg n)
  exact fun l k => oci m a t b _ _ (p l) (by simpa [dee] using h.2.2 l k)
def Sl (u : ℕ → Space → ℝ) (m : ℕ) (x : Cf) := ∑ σ : Pm, wt σ*∏ i, u (oc m (σ i)) (x i)
lemma HI.pp {f g : Pm → Cf → ℝ} {K : Cf → ℝ} {v : Pm → Pm → ℝ} (h : ∀ σ τ, HI (fun x => K x*(f σ x*g τ x)) (v σ τ)) : HI (fun x => K x*((∑ σ, wt σ*f σ x)*∑ σ, wt σ*g σ x)) (∑ σ, wt σ*∑ τ, wt τ*v σ τ) :=
  (HI.sum univ fun σ _ => (HI.sum univ fun τ _ => (h σ τ).mul _).mul _).cg (fun x => by rw [sum_mul_sum]; simp only [mul_sum]; exact sum_congr rfl fun _ _ => sum_congr rfl fun _ _ => by ring) rfl
lemma pull {ι : Type} (s : Finset ι) (F : ι → Pm → Pm → ℝ) : ∑ i ∈ s, ∑ σ, wt σ*∑ τ, wt τ*F i σ τ = ∑ σ, wt σ*∑ τ, wt τ*∑ i ∈ s, F i σ τ := by
  simp only [mul_sum]; rw [sum_comm]; /-> ⊢ ∑ y, ∑ x ∈ s, ∑ i, wt y * (wt i * F x y i) = ∑ x, ∑ x_1, ∑ i ∈ s, wt x * (wt x_1 * F i x x_1) -/ exact sum_congr rfl fun _ _ => sum_comm
lemma dep (m t) (s : Finset (Fin 8)) : ∏ l ∈ s, de (oc m l) (oc t l) = if m=t ∨ (2∉s ∧ 7∉s) then 1 else 0 := by
  have : ∀ l : Fin 8, oc m l=oc t l ↔ m=t ∨ (l≠2 ∧ l≠7) := fun l => by fin_cases l <;> simp [oc]
  simp only [dee,prod_boole,this]; clear this; /-> ⊢ (if ∀ i ∈ s, m = t ∨ i ≠ 2 ∧ i ≠ 7 then 1 else 0) = if m = t ∨ 2 ∉ s ∧ 7 ∉ s then 1 else 0 -/ split_ifs <;> grind
section
variable {m t : ℕ} (a : m<2) (b : t<2)
include a b
lemma sc0 : ∑ σ : Pm, wt σ*∑ τ : Pm, wt τ*∏ l, de (oc m (σ l)) (oc t (τ l)) = NN*de m t := by
  rw [red _ (fun ρ => 1*∏ l : Fin 8, de (oc m l) (oc t (ρ l))) fun σ ρ => by rw [one_mul]; exact Fintype.prod_equiv σ _ _ fun _ => rfl,Fintype.sum_eq_single (1:Pm)]
  --> ⊢ NN * (wt 1 * (1 * ∏ l, de (oc m ↑l) (oc t ↑(1 l)))) = NN * de m t
  · simp only [Equiv.Perm.one_apply,dep]; /-> ⊢ NN * (wt 1 * (1 * if m = t ∨ 2 ∉ univ ∧ 7 ∉ univ then 1 else 0)) = NN * de m t -/ simp [wt1,dee]
  --> ⊢ ∀ (x : Pm), x ≠ 1 → wt x * (1 * ∏ l, de (oc m ↑l) (oc t ↑(x l))) = 0
  · intro ρ n; by_contra h; /-> ρ : Pm;  n : ρ ≠ 1;  h : ¬wt ρ * (1 * ∏ l, de (oc m ↑l) (oc t ↑(ρ l))) = 0  ⊢ False -/ exact n (Equiv.ext fun l => fixd a b h l (mem_univ _))
lemma sc1 (A : ℕ → ℕ → ℝ) : ∑ i, ∑ σ : Pm, wt σ*∑ τ : Pm, wt τ*(A (oc m (σ i)) (oc t (τ i))*∏ l ∈ univ.erase i, de (oc m (σ l)) (oc t (τ l))) = NN*(de m t*∑ i : Fin 8, A (oc m i) (oc t i)) := by
  rw [pull,red _ (fun ρ => ∑ i : Fin 8, A (oc m i) (oc t (ρ i))*∏ l ∈ univ.erase i, de (oc m l) (oc t (ρ l))) fun σ ρ => by refine Fintype.sum_equiv σ _ _ fun i => ?_; congr 1; /-> σ ρ : Pm;  i : Fin 8  ⊢ ∏ l ∈ univ.erase i, de (oc m ↑(σ l)) (oc t ↑((ρ * σ) l)) = ∏ l ∈ univ.erase (σ i), de (oc m ↑l) (oc t ↑(ρ l)) -/ exact prod_equiv σ (by simp) fun _ _ => rfl]
  --> ⊢ NN * ∑ ρ, wt ρ * ∑ i, A (oc m ↑i) (oc t ↑(ρ i)) * ∏ l ∈ univ.erase i, de (oc m ↑l) (oc t ↑(ρ l)) = …
  refine congrArg _ ?_; simp only [mul_sum]; rw [sum_comm]; refine sum_congr rfl fun i _ => ?_
  --> i : Fin 8;  x✝ : i ∈ univ
  --> ⊢ ∑ x, wt x * (A (oc m ↑i) (oc t ↑(x i)) * ∏ l ∈ univ.erase i, de (oc m ↑l) (oc t ↑(x l))) = de m t * A (oc m ↑i) (oc t ↑i)
  rw [Fintype.sum_eq_single (1:Pm)]
  --> ⊢ wt 1 * (A (oc m ↑i) (oc t ↑(1 i)) * ∏ l ∈ univ.erase i, de (oc m ↑l) (oc t ↑(1 l))) = de m t * A (oc m ↑i) (oc t ↑i)
  · simp only [Equiv.Perm.one_apply,dep]; /-> ⊢ wt 1 * (A (oc m ↑i) (oc t ↑i) * if m = t ∨ 2 ∉ univ.erase i ∧ 7 ∉ univ.erase i then 1 else 0) = de m t * A (oc m ↑i) (oc t ↑i) -/ simp [wt1,dee,show ¬(2=i ∧ 7=i) by omega]
  --> ⊢ ∀ (x : Pm), x ≠ 1 → wt x * (A (oc m ↑i) (oc t ↑(x i)) * ∏ l ∈ univ.erase i, de (oc m ↑l) (oc t ↑(x l))) = 0
  · intro ρ n; by_contra h; have k := fixd a b h; refine n (Equiv.ext fun l => ?_)
    --> ρ : Pm;  n : ρ ≠ 1
    --> h : ¬wt ρ * (A (oc m ↑i) (oc t ↑(ρ i)) * ∏ l ∈ univ.erase i, de (oc m ↑l) (oc t ↑(ρ l))) = 0
    --> k : ∀ l ∈ univ.erase i, ρ l = l;  l : Fin 8  ⊢ ρ l = 1 l
    have := ρ.injective; clear h n; simp at k ⊢; have := k (ρ l); /-> this✝ : Injective ⇑ρ;  k : ∀ (l : Fin 8), ¬l = i → ρ l = l;  this : ¬ρ l = i → ρ (ρ l) = ρ l  ⊢ ρ l = l -/ grind
lemma sc2 : ∑ i, ∑ j ∈ univ.erase i, ∑ σ : Pm, wt σ*∑ τ : Pm, wt τ*(OE (oc m (σ j)) (oc t (τ j)) (oc m (σ i)) (oc t (τ i))*∏ l ∈ (univ.erase i).erase j, de (oc m (σ l)) (oc t (τ l))) = NN*∑ i : Fin 8, ∑ j ∈ univ.erase i, (if m=t ∨ (i=7 ∧ j=2) ∨ (j=7 ∧ i=2) then 1 else 0)*(OE (oc m j) (oc t j) (oc m i) (oc t i)-if (i.val<5 ↔ j.val<5) then OE (oc m j) (oc t i) (oc m i) (oc t j) else 0) := by
  simp only [pull (ι:=Fin 8)]
  --> ⊢ ∑ σ, wt σ * ∑ τ, wt τ * ∑ i, ∑ i_1 ∈ univ.erase i, OE (oc m ↑(σ i_1)) (oc t ↑(τ i_1)) (oc m ↑(σ i)) (oc t ↑(τ i)) * ∏ l ∈ (univ.erase i).erase i_1, de (oc m ↑(σ l)) (oc t ↑(τ l)) = …
  rw [red _ (fun ρ => ∑ i : Fin 8, ∑ j ∈ univ.erase i, OE (oc m j) (oc t (ρ j)) (oc m i) (oc t (ρ i))*∏ l ∈ (univ.erase i).erase j, de (oc m l) (oc t (ρ l))) fun σ ρ => by refine Fintype.sum_equiv σ _ _ fun i => ?_; refine sum_equiv σ (by simp) fun j _ => ?_; congr 1; /-> σ ρ : Pm;  i j : Fin 8;  x✝ : j ∈ univ.erase i  ⊢ ∏ l ∈ (univ.erase i).erase j, de (oc m ↑(σ l)) (oc t ↑((ρ * σ) l)) = ∏ l ∈ (univ.erase (σ i)).erase (σ j), de (oc m ↑l) (oc t ↑(ρ l)) -/ exact prod_equiv σ (by simp) fun _ _ => rfl]
  --> ⊢ NN * ∑ ρ, wt ρ * ∑ i, ∑ j ∈ univ.erase i, OE (oc m ↑j) (oc t ↑(ρ j)) (oc m ↑i) (oc t ↑(ρ i)) * ∏ l ∈ (univ.erase i).erase j, de (oc m ↑l) (oc t ↑(ρ l)) = …
  refine congrArg _ ?_; simp only [mul_sum]; rw [sum_comm]; refine sum_congr rfl fun i _ => ?_
  --> i : Fin 8;  x✝ : i ∈ univ
  --> ⊢ ∑ x, ∑ i_1 ∈ univ.erase i, wt x * (OE (oc m ↑i_1) (oc t ↑(x i_1)) (oc m ↑i) (oc t ↑(x i)) * ∏ l ∈ (univ.erase i).erase i_1, de (oc m ↑l) (oc t ↑(x l))) = …
  rw [sum_comm]; refine sum_congr rfl fun j n => ?_
  --> j : Fin 8;  n : j ∈ univ.erase i
  --> ⊢ ∑ x, wt x * (OE (oc m ↑j) (oc t ↑(x j)) (oc m ↑i) (oc t ↑(x i)) * ∏ l ∈ (univ.erase i).erase j, de (oc m ↑l) (oc t ↑(x l))) = …
  have n := ne_of_mem_erase n
  --> n : j ≠ i
  rw [Fintype.sum_eq_add (1:Pm) (Equiv.swap i j) (fun e => n (by simpa using Equiv.congr_fun e j))]
  --> ⊢ wt 1 * (OE (oc m ↑j) (oc t ↑(1 j)) (oc m ↑i) (oc t ↑(1 i)) * ∏ l ∈ (univ.erase i).erase j, de (oc m ↑l) (oc t ↑(1 l))) + wt (Equiv.swap i j) * (OE (oc m ↑j) (oc t ↑((Equiv.swap i j) j)) (oc m ↑i) (oc t ↑((Equiv.swap i j) i)) * ∏ l ∈ (univ.erase i).erase j, de (oc m ↑l) (oc t ↑((Equiv.swap i j) l))) = …
  · have p : Pr (Equiv.swap i j) ↔ (i.val<5 ↔ j.val<5) := ⟨fun h => by simpa using h j,fun h l => by grind⟩
    have q : ∏ l ∈ (univ.erase i).erase j, de (oc m l) (oc t (Equiv.swap i j l)) = ∏ l ∈ (univ.erase i).erase j, de (oc m l) (oc t l) := prod_congr rfl fun l k => by simp at k; /-> l : Fin 8;  k : ¬l = j ∧ ¬l = i  ⊢ de (oc m ↑l) (oc t ↑((Equiv.swap i j) l)) = de (oc m ↑l) (oc t ↑l) -/ rw [Equiv.swap_apply_of_ne_of_ne k.2 k.1]
    have r : (2∉(univ.erase i).erase j ∧ 7∉(univ.erase i).erase j) ↔ (i=7 ∧ j=2) ∨ (j=7 ∧ i=2) := by simp; /-> ⊢ (¬2 = j → 2 = i) ∧ (¬7 = j → 7 = i) ↔ i = 7 ∧ j = 2 ∨ j = 7 ∧ i = 2 -/ omega
    rw [q]; simp only [Equiv.Perm.one_apply,dep,r,wt1]; simp only [wt,p,Equiv.Perm.sign_swap n.symm]; /-> ⊢ 1 * (… * if m = t ∨ i = 7 ∧ j = 2 ∨ j = 7 ∧ i = 2 then 1 else 0) + (if ↑i < 5 ↔ ↑j < 5 then ↑↑(-1) else 0) * (OE (oc m ↑j) (oc t ↑((Equiv.swap i j) j)) (oc m ↑i) (oc t ↑((Equiv.swap i j) i)) * if m = t ∨ i = 7 ∧ j = 2 ∨ j = 7 ∧ i = 2 then 1 else 0) = (if m = t ∨ i = 7 ∧ j = 2 ∨ j = 7 ∧ i = 2 then 1 else 0) * (OE (oc m ↑j) (oc t ↑j) (oc m ↑i) (oc t ↑i) - …) -/ split_ifs <;> simp [sub_eq_add_neg]
  --> ⊢ ∀ (x : Pm), x ≠ 1 ∧ x ≠ Equiv.swap i j → … = 0
  · intro ρ e; by_contra h; have k := fixd a b h; have := ρ.injective; clear h; simp at k
    --> ρ : Pm;  e : ρ ≠ 1 ∧ ρ ≠ Equiv.swap i j;  this : Injective ⇑ρ
    --> k : ∀ (l : Fin 8), ¬l = j → ¬l = i → ρ l = l  ⊢ False
    have := k (ρ i); have := k (ρ j)
    --> this✝ : ¬ρ i = j → ¬ρ i = i → ρ (ρ i) = ρ i;  this : ¬ρ j = j → ¬ρ j = i → ρ (ρ j) = ρ j
    by_cases c : ρ i=i
    --> c : ρ i = i
    · exact e.1 (Equiv.ext fun l => by clear e; simp; /-> l : Fin 8  ⊢ ρ l = l -/ grind)
    --> c : ¬ρ i = i
    · exact e.2 (Equiv.ext fun l => by clear e; /-> l : Fin 8  ⊢ ρ l = (Equiv.swap i j) l -/ grind)
end
lemma HI.pn {n} {f : Fin n → Space → ℝ} {v : Fin n → ℝ} (h : ∀ d, HI (f d) (v d)) : HI (fun x : Fin n → Space => ∏ d, f d (x d)) (∏ d, v d) := ⟨.fintype_prod fun d => (h d).1,by rw [integral_fintype_prod_volume_eq_prod]; simp only [(h _).2]⟩
lemma HI.p1 {n} {f : Fin n → Space → ℝ} {v : Fin n → ℝ} (h : ∀ d, HI (f d) (v d)) (i) {g : Space → ℝ} {w} (k : HI g w) : HI (fun x : Fin n → Space => g (x i)*∏ d ∈ univ.erase i, f d (x d)) (w*∏ d ∈ univ.erase i, v d) := by
  refine (HI.pn (f:=fun d x => if d=i then g x else f d x) (v:=fun d => if d=i then w else v d) fun d => by split_ifs; exacts [k,h d]).cg ?_ ?_ <;> simp [prod_ite,filter_eq',filter_ne']
lemma HI.p2 {f : Fin 8 → Space → ℝ} {v : Fin 8 → ℝ} (h : ∀ d, HI (f d) (v d)) {i j} (n : j≠i) (K : Space → Space → ℝ) (b : Bd fun x : Cf => K (x j) (x i)) {w} (k : HI (fun x => f j x*∫ y, K x y*f i y) w) : HI (fun x : Cf => K (x j) (x i)*∏ d, f d (x d)) (w*∏ d ∈ (univ.erase i).erase j, v d) := by
  have I := b.int (HI.pn h).1
  --> I : Integrable (fun x => K (x j) (x i) * ∏ d, f d (x d)) volume
  obtain ⟨j,rfl⟩ := Fin.exists_succAbove_eq n
  --> j : Fin 7;  n : i.succAbove j ≠ i;  b : Bd fun x => K (x (i.succAbove j)) (x i)
  --> k : HI (fun x => f (i.succAbove j) x * ∫ (y : Space), K x y * f i y) w
  --> I : Integrable (fun x => K (x (i.succAbove j)) (x i) * ∏ d, f d (x d)) volume
  --> ⊢ HI (fun x => K (x (i.succAbove j)) (x i) * ∏ d, f d (x d)) (w * ∏ d ∈ (univ.erase i).erase (i.succAbove j), v d)
  refine ⟨I,((hi0 I).sl i).2.symm.trans ((HI.p1 (fun d => h (i.succAbove d)) j k).cg (fun r => ?_) ?_).2⟩
  --> r : Fin 7 → Space
  --> ⊢ (f (i.succAbove j) (r j) * ∫ (y : Space), K (r j) y * f i y) * ∏ d ∈ univ.erase j, f (i.succAbove d) (r d) = ∫ (y : Space), K (update (ins i r) i y (i.succAbove j)) (update (ins i r) i y i) * ∏ d, f d (update (ins i r) i y d)
  · simp only [Fin.prod_univ_succAbove _ i,ins,Fin.update_insertNth,Fin.insertNth_apply_same,Fin.insertNth_apply_succAbove,← mul_assoc,integral_mul_const]
    --> ⊢ … = (∫ (a : Space), K (r j) a * f i a) * ∏ d, f (i.succAbove d) (r d)
    rw [← mul_prod_erase univ _ (mem_univ j)]; /-> ⊢ … = (∫ (a : Space), K (r j) a * f i a) * (f (i.succAbove j) (r j) * ∏ x ∈ univ.erase j, f (i.succAbove x) (r x)) -/ ring
  --> ⊢ w * ∏ d ∈ univ.erase j, v (i.succAbove d) = w * ∏ d ∈ (univ.erase i).erase (i.succAbove j), v d
  · rw [← compl_singleton i,← Fin.image_succAbove_univ,← image_erase Fin.succAbove_right_injective,prod_image Fin.succAbove_right_injective.injOn]
def Mx (u : ℕ → Space → ℝ) (m : ℕ) (x : Cf) : Matrix (Fin 8) (Fin 8) ℝ := .of fun i k => if (k.val<5 ↔ i.val<5) then u (oc m k) (x i) else 0
lemma Sld (u m x) : Sl u m x=(Mx u m x).det := by
  rw [← Matrix.det_transpose,Matrix.det_apply',Sl]; refine sum_congr rfl fun σ _ => ?_
  --> σ : Pm;  x✝ : σ ∈ univ
  --> ⊢ wt σ * ∏ i, u (oc m ↑(σ i)) (x i) = ↑↑(Equiv.Perm.sign σ) * ∏ i, (Mx u m x).transpose (σ i) i
  simp only [Mx,Matrix.transpose_apply,Matrix.of_apply,Fintype.prod_ite_zero,wt]
  --> ⊢ (if Pr σ then ↑↑(Equiv.Perm.sign σ) else 0) * ∏ i, u (oc m ↑(σ i)) (x i) = ↑↑(Equiv.Perm.sign σ) * if ∀ (i : Fin 8), ↑(σ i) < 5 ↔ ↑i < 5 then ∏ i, u (oc m ↑(σ i)) (x i) else 0
  by_cases h : Pr σ
  --> h : Pr σ
  · rw [if_pos h,if_pos (by exact h)]
  --> h : ¬Pr σ
  · rw [if_neg h,if_neg (by exact h)]; /-> ⊢ 0 * ∏ i, u (oc m ↑(σ i)) (x i) = ↑↑(Equiv.Perm.sign σ) * 0 -/ simp
lemma SlP (u m) : Pauli 5 (Sl u m) := fun i j n h x => by
  --> ⊢ Sl u m (x ∘ ⇑(Equiv.swap i j)) = -Sl u m x
  have : Mx u m (x ∘ Equiv.swap i j) = (Mx u m x).submatrix (Equiv.swap i j) id := by ext a b; simp only [Mx,Matrix.submatrix_apply,Matrix.of_apply,id,comp]; /-> a b : Fin 8  ⊢ (if ↑b < 5 ↔ ↑a < 5 then u (oc m ↑b) (x ((Equiv.swap i j) a)) else 0) = if ↑b < 5 ↔ ↑((Equiv.swap i j) a) < 5 then u (oc m ↑b) (x ((Equiv.swap i j) a)) else 0 -/ grind
  rw [Sld,Sld,this,Matrix.det_permute]; /-> ⊢ ↑↑(Equiv.Perm.sign (Equiv.swap i j)) * (Mx u m x).det = -(Mx u m x).det -/ simp [n]
lemma trd {n} (A N : Matrix (Fin n) (Fin n) ℝ) : ∑ i, (A.updateRow i ((A*N) i)).det = A.det*N.trace := by
  trans (A*N*A.adjugate).trace
  --> ⊢ ∑ i, (A.updateRow i ((A * N) i)).det = (A * N * A.adjugate).trace
  · refine sum_congr rfl fun i _ => ?_
    --> i : Fin n;  x✝ : i ∈ univ  ⊢ (A.updateRow i ((A * N) i)).det = (A * N * A.adjugate).diag i
    rw [← Matrix.cramer_transpose_apply,Matrix.cramer_eq_adjugate_mulVec,← Matrix.adjugate_transpose,Matrix.mulVec_transpose]; /-> ⊢ Matrix.vecMul ((A * N) i) A.adjugate i = (A * N * A.adjugate).diag i -/ rfl
  --> ⊢ (A * N * A.adjugate).trace = A.det * N.trace
  · rw [Matrix.trace_mul_cycle,Matrix.adjugate_mul]; /-> ⊢ (A.det • 1 * N).trace = A.det * N.trace -/ simp
lemma SlS (u m) : PureSpin 5 (Sl u m) := fun j h x => by
  --> ⊢ Sl u m x = ∑ i with ↑i < 5, Sl u m (x ∘ ⇑(Equiv.swap i j))
  let A : Matrix (Fin 8) (Fin 8) ℝ := .of fun i k => if (k.val<5 ↔ i.val<5 ∨ i=j) then u (oc m k) (x i) else 0
  let N : Matrix (Fin 8) (Fin 8) ℝ := .of fun i k => if k.val=i.val+5 then 1 else 0
  have e : ∀ i k, (A*N) i k = if 5≤k.val ∧ (i.val<5 ∨ i=j) then u (oc m k) (x i) else 0 := fun i k => by
    --> i k : Fin 8  ⊢ (A * N) i k = if 5 ≤ ↑k ∧ (↑i < 5 ∨ i = j) then u (oc m ↑k) (x i) else 0
    rw [Matrix.mul_apply,Fin.sum_univ_eight]; /-> ⊢ A i 0 * N 0 k + A i 1 * N 1 k + A i 2 * N 2 k + A i 3 * N 3 k + A i 4 * N 4 k + A i 5 * N 5 k + A i 6 * N 6 k + A i 7 * N 7 k = … -/ fin_cases k <;> simp [A,N,oc]
  have t := trd A N
  --> t : ∑ i, (A.updateRow i ((A * N) i)).det = A.det * N.trace
  have k : ∀ i, (A.updateRow i ((A*N) i)).det = (if i=j then Sl u m x else 0)-if i.val<5 then Sl u m (x ∘ Equiv.swap i j) else 0 := fun i => by
    --> i : Fin 8
    --> ⊢ (A.updateRow i ((A * N) i)).det = (if i = j then Sl u m x else 0) - if ↑i < 5 then Sl u m (x ∘ ⇑(Equiv.swap i j)) else 0
    split_ifs with a b b
    --> a : i = j;  b : ↑i < 5  ⊢ (A.updateRow i ((A * N) i)).det = Sl u m x - Sl u m (x ∘ ⇑(Equiv.swap i j))
    · omega
    --> a : i = j;  b : ¬↑i < 5  ⊢ (A.updateRow i ((A * N) i)).det = Sl u m x - 0
    · rw [sub_zero,Sld]; refine congrArg _ ?_; ext r c; simp only [Matrix.updateRow_apply,e]; simp only [A,Mx,Matrix.of_apply]; clear t e; /-> r c : Fin 8  ⊢ (if r = i then if 5 ≤ ↑c ∧ (↑i < 5 ∨ i = j) then u (oc m ↑c) (x i) else 0 else if ↑c < 5 ↔ ↑r < 5 ∨ r = j then u (oc m ↑c) (x r) else 0) = if ↑c < 5 ↔ ↑r < 5 then u (oc m ↑c) (x r) else 0 -/ grind
    --> a : ¬i = j;  b : ↑i < 5  ⊢ (A.updateRow i ((A * N) i)).det = 0 - Sl u m (x ∘ ⇑(Equiv.swap i j))
    · have : A.updateRow i ((A*N) i) = (Mx u m (x ∘ Equiv.swap i j)).submatrix (Equiv.swap i j) id := by
        ext r c; simp only [Matrix.updateRow_apply,e]; simp only [A,Mx,Matrix.of_apply,Matrix.submatrix_apply,comp,id,Equiv.swap_apply_self]; clear t e; /-> r c : Fin 8  ⊢ (if r = i then if 5 ≤ ↑c ∧ (↑i < 5 ∨ i = j) then u (oc m ↑c) (x i) else 0 else if ↑c < 5 ↔ ↑r < 5 ∨ r = j then u (oc m ↑c) (x r) else 0) = if ↑c < 5 ↔ ↑((Equiv.swap i j) r) < 5 then u (oc m ↑c) (x r) else 0 -/ grind
      rw [Sld,this,Matrix.det_permute]; /-> ⊢ ↑↑(Equiv.Perm.sign (Equiv.swap i j)) * (Mx u m (x ∘ ⇑(Equiv.swap i j))).det = 0 - (Mx u m (x ∘ ⇑(Equiv.swap i j))).det -/ simp [a]
    --> a : ¬i = j;  b : ¬↑i < 5  ⊢ (A.updateRow i ((A * N) i)).det = 0 - 0
    · rw [sub_zero]; /-> ⊢ (A.updateRow i ((A * N) i)).det = 0 -/ exact Matrix.det_eq_zero_of_row_eq_zero i fun k => by simp [e,a,b]
  rw [sum_filter]; simp only [k] at t; /-> t : ∑ x_1, ((if x_1 = j then Sl u m x else 0) - if ↑x_1 < 5 then Sl u m (x ∘ ⇑(Equiv.swap x_1 j)) else 0) = A.det * N.trace  ⊢ Sl u m x = ∑ a, if ↑a < 5 then Sl u m (x ∘ ⇑(Equiv.swap a j)) else 0 -/ simpa [N,Matrix.trace,sub_eq_zero] using t
lemma Slp (u m x) : Sl u m x = ∑ σ : Pm, wt σ*∏ i : Fin 8, u (oc m i) (x (σ.symm i)) := sum_congr rfl fun σ _ => congrArg _ (Fintype.prod_equiv σ _ _ (by simp))
lemma SlR (u : ℕ → Space → ℝ) (g : Space → Space) (h : ∀ k<4, ∀ x, u k (g x)=u k x) (k : ∀ x y, u 4 (g x)*u 4 (g y)+u 5 (g x)*u 5 (g y)=u 4 x*u 4 y+u 5 x*u 5 y) (x : Cf) : Sl u 0 (g∘x)+Sl u 1 (g∘x)=Sl u 0 x+Sl u 1 x := by
  simp only [Slp,← sum_add_distrib,← mul_add]; refine sum_congr rfl fun σ _ => congrArg _ ?_
  --> σ : Pm;  x✝ : σ ∈ univ
  --> ⊢ ∏ i, u (oc 0 ↑i) ((g ∘ x) ((Equiv.symm σ) i)) + ∏ i, u (oc 1 ↑i) ((g ∘ x) ((Equiv.symm σ) i)) = ∏ i, u (oc 0 ↑i) (x ((Equiv.symm σ) i)) + ∏ i, u (oc 1 ↑i) (x ((Equiv.symm σ) i))
  have := k (x (σ.symm 2)) (x (σ.symm 7)); simp [Fin.prod_univ_eight,oc,h]; clear h k; /-> this : u 4 (g (x ((Equiv.symm σ) 2))) * u 4 (g (x ((Equiv.symm σ) 7))) + u 5 (g (x ((Equiv.symm σ) 2))) * u 5 (g (x ((Equiv.symm σ) 7))) = u 4 (x ((Equiv.symm σ) 2)) * u 4 (x ((Equiv.symm σ) 7)) + u 5 (x ((Equiv.symm σ) 2)) * u 5 (x ((Equiv.symm σ) 7))  ⊢ (long) -/ grind
def b1 (i d : ℕ) (t : ℝ) := (1-be i d+be i d*t)*rexp (-ua i*(t-uc i d)^2)
def b1' (i d : ℕ) (t : ℝ) := (D0 i d+Numerics.D1 i d*t+D2 i d*t^2)*rexp (-ua i*(t-uc i d)^2)
def ub (i : ℕ) (x : Space) := ∏ d : Fin 3, b1 i d (x d)
def orb (k : ℕ) (x : Space) := ∑ i ∈ range 39, Numerics.C k i*ub i x
def uP (i : ℕ) : Space := !₂[0,0,uz i]
lemma ube (i) : ub i = fun x => (if ut i=1 then x 0 else if ut i=2 then x 1 else 1)*gs (ua i) (uP i) x := by
  ext x; simp only [ub,b1,prod_mul_distrib,gsp]; congr 1
  --> x : Space
  --> ⊢ ∏ x_1, (1 - be i ↑x_1 + be i ↑x_1 * x.ofLp x_1) = if ut i = 1 then x.ofLp 0 else if ut i = 2 then x.ofLp 1 else 1
  · split_ifs <;> simp [Fin.prod_univ_three,be, *]

lemma bbe (i j d t) : b1 i d t*b1 j d t = (P0 i j d+P1 i j d*t+P2 i j d*t^2)*rexp (-(ua i+ua j)*t^2+2*PB i j d*t-PC i j d) := by
  rw [b1,b1,mul_mul_mul_comm,← exp_add,P0,P1,P2,PB,PC]; /-> ⊢ (1 - be i d + be i d * t) * (1 - be j d + be j d * t) * rexp (-ua i * (t - uc i d) ^ 2 + -ua j * (t - uc j d) ^ 2) = ((1 - be i d) * (1 - be j d) + ((1 - be i d) * be j d + be i d * (1 - be j d)) * t + be i d * be j d * t ^ 2) * rexp (-(ua i + ua j) * t ^ 2 + 2 * (ua i * uc i d + ua j * uc j d) * t - (ua i * uc i d ^ 2 + ua j * uc j d ^ 2)) -/ ring_nf
variable [Fact Facts]
lemma ubH {i} (h : i<39) : ub i ∈ H Space := by
  have p := fO.1 i h; rw [ube]; split_ifs
  --> p : 0 < ua i;  h✝ : ut i = 1  ⊢ (fun x => x.ofLp 0 * gs (ua i) (uP i) x) ∈ H Space
  · simpa [uP] using gH1 p (uP i) 0
  --> p : 0 < ua i;  h✝¹ : ¬ut i = 1;  h✝ : ut i = 2  ⊢ (fun x => x.ofLp 1 * gs (ua i) (uP i) x) ∈ H Space
  · simpa [uP] using gH1 p (uP i) 1
  --> p : 0 < ua i;  h✝¹ : ¬ut i = 1;  h✝ : ¬ut i = 2  ⊢ (fun x => 1 * gs (ua i) (uP i) x) ∈ H Space
  · simpa using gH p (uP i)
def oH (k : ℕ) : H1 := ∑ i : Fin 39, Numerics.C k i • ⟨_,ubH i.2⟩
lemma oHe (k) : (oH k).1=orb k := by ext x; /-> x : Space  ⊢ ↑(oH k) x = orb k x -/ simp [oH,orb,sum_range]
lemma orH (k) : orb k ∈ H Space := oHe k ▸ (oH k).2
lemma ubd {i} (h : i<39) (k x) : pd k (ub i) x = ∏ d : Fin 3, if d=k then b1' i d (x d) else b1 i d (x d) := by
  have a : ∀ d t, HasDerivAt (b1 i d) (b1' i d t) t := fun d t => ((((hasDerivAt_id' t).const_mul (be i d)).const_add (1-be i d)).mul ((((hasDerivAt_id' t).sub_const (uc i d)).fun_pow 2).const_mul (-ua i)).exp).congr_deriv (by simp [b1',D0,Numerics.D1,D2]; /-> d : ℕ;  t : ℝ  ⊢ be i d * rexp (-(ua i * (t - uc i d) ^ 2)) + -((1 - be i d + be i d * t) * (rexp (-(ua i * (t - uc i d) ^ 2)) * (ua i * (2 * (t - uc i d))))) = (be i d + 2 * ua i * uc i d * (1 - be i d) + 2 * ua i * (uc i d * be i d - (1 - be i d)) * t + -(2 * ua i * be i d * t ^ 2)) * rexp (-(ua i * (t - uc i d) ^ 2)) -/ ring)
  refine fdl (Hdf (ubH h) x) ((HasDerivAt.fun_finset_prod (u:=univ) fun (d : Fin 3) _ => (a d _).comp (0:ℝ) (((hasDerivAt_id' (0:ℝ)).mul_const (ev k d)).const_add (x d))).congr_deriv ?_)
  --> ⊢ ∑ i_1, (∏ j ∈ univ.erase i_1, (b1 i ↑j ∘ fun x_1 => x.ofLp j + x_1 * (ev k).ofLp j) 0) • (b1' i (↑i_1) (x.ofLp i_1 + 0 * (ev k).ofLp i_1) * (1 * (ev k).ofLp i_1)) = …
  simp [prod_ite,filter_eq',filter_ne',mul_comm]
section
variable {i j : ℕ} (a : i<39) (b : j<39)
include a b
lemma s1e (d) {u} (p : 0≤u) (z) : HI (fun t => rexp (-u*(t-z)^2)*b1 i d t*b1 j d t) (s1 i j d u z) :=
  (hII (by linarith [fO.1 i a,fO.1 j b]) ..).cg (fun t => by rw [mul_assoc (rexp _),bbe,mul_left_comm (rexp _),← exp_add]; ring_nf) (s1.eq_1 ..).symm
lemma USe : HI (fun x => 1*ub i x*ub j x) (US i j) := (HI.p3 fun d => s1e a b d le_rfl 0).cg (by simp [ub,prod_mul_distrib]) (by rw [US,prod_range])
lemma UVe (k) : HI (fun x => GS nn nc na (ps k) x*ub i x*ub j x) (UV i j k) := by
  refine (HI.lc (g:=fun x => ub i x*ub j x) (f:=fun l => gs (na l) (ps k)) fun l h => ?_).cg (fun x => (mul_rotate ..).symm) rfl
  --> l : ℕ;  h : l < nn
  --> ⊢ HI (fun x => ub i x * ub j x * gs (na l) (ps k) x) (∏ d ∈ range 3, s1 i j d (na l) (pos k d))
  exact (HI.p3 fun d => s1e a b d (f0.2.2.2.2.2.2.2.2 l h) (ps k d)).cg (fun x => by simp only [ub,gsp,prod_mul_distrib]; ring) (by rw [prod_range]; /-> ⊢ ∏ d, s1 i j (↑d) (na l) ((ps k).ofLp d) = ∏ i_1, s1 i j (↑i_1) (na l) (pos k ↑i_1) -/ rfl)
lemma UTe (k : Fin 3) : HI (fun x => 1*pd k (ub i) x*pd k (ub j) x) (∏ d : Fin 3, if d=k then t1 i j d else s1 i j d 0 0) := by
  simp only [one_mul,ubd a,ubd b,← prod_mul_distrib]
  --> ⊢ HI (fun x => ∏ x_1, (if x_1 = k then b1' i (↑x_1) (x.ofLp x_1) else b1 i (↑x_1) (x.ofLp x_1)) * if x_1 = k then b1' j (↑x_1) (x.ofLp x_1) else b1 j (↑x_1) (x.ofLp x_1)) …
  refine HI.p3 (f:=fun d t => (if d=k then b1' i d t else b1 i d t)*(if d=k then b1' j d t else b1 j d t)) fun d => ?_
  --> d : Fin 3
  --> ⊢ HI (fun t => (if d = k then b1' i (↑d) t else b1 i (↑d) t) * if d = k then b1' j (↑d) t else b1 j (↑d) t) (if d = k then t1 i j ↑d else s1 i j (↑d) 0 0)
  split_ifs
  --> h✝ : d = k  ⊢ HI (fun t => b1' i (↑d) t * b1' j (↑d) t) (t1 i j ↑d)
  · exact (hII (add_pos (fO.1 i a) (fO.1 j b)) ..).cg (fun t => by rw [b1',b1',mul_mul_mul_comm,← exp_add,PB,PC]; congr 2; ring) (t1.eq_1 ..).symm
  --> h✝ : ¬d = k  ⊢ HI (fun t => b1 i (↑d) t * b1 j (↑d) t) (s1 i j (↑d) 0 0)
  · simpa using s1e a b d le_rfl 0
lemma e1e {k l} (c : k<39) (e : l<39) (d) {u} (p : 0≤u) : HI (fun t => s1 k l d u t*b1 i d t*b1 j d t) (e1 i j k l d u) := by
  have := fO.1 i a; have := fO.1 j b; have := fO.1 k c; have := fO.1 l e
  --> this✝² : 0 < ua i;  this✝¹ : 0 < ua j;  this✝ : 0 < ua k;  this : 0 < ua l
  simp only [e1]; refine ((hII (by positivity) ..).mul _).cg (fun t => ?_) rfl
  --> t : ℝ  ⊢ (long)
  rw [mul_assoc (s1 ..),bbe]; simp only [s1,II]
  have z : ∀ s P Q R x y z : ℝ, Q=R → x=y+z → s*(P*Q*rexp x)=s*rexp y*R*(P*rexp z) := by rintro _ _ _ _ _ _ _ rfl rfl; rw [exp_add]; /-> ⊢ s✝ * (P✝ * Q✝ * (rexp y✝ * rexp z✝)) = s✝ * rexp y✝ * Q✝ * (P✝ * rexp z✝) -/ ring
  apply z; ring; field_simp; /-> ⊢ t * (-(((ua i + ua j) * (ua k + ua l + u) + (ua k + ua l) * u) * t) + 2 * ((ua k + ua l + u) * PB i j d + u * PB k l d)) - ((ua k + ua l + u) * (PC i j d + PC k l d) - PB k l d ^ 2) = (PB k l d + u * t) ^ 2 - (ua k + ua l + u) * (PC k l d + u * t ^ 2) + (ua k + ua l + u) * (t * (-((ua i + ua j) * t) + 2 * PB i j d) - PC i j d) -/ ring
end
lemma eap : ∀ i<Numerics.ne, 0≤ea i := f0.2.2.2.2.2.2.2.1
def KE := GS Numerics.ne ec ea
lemma OEe (I J m t) : HI (fun x => orb I x*orb J x*∫ y, KE x y*(orb m y*orb t y)) (OE I J m t) := by
  have a : ∀ x : Space, ∫ y, KE x y*(orb m y*orb t y) = ∑ k ∈ range 39, Numerics.C m k*∑ l ∈ range 39, Numerics.C t l*∑ n ∈ range Numerics.ne, ec n*∏ d : Fin 3, s1 k l d (ea n) (x d) := fun x => by
    --> x : Space
    --> ⊢ … = ∑ k ∈ range 39, C m k * ∑ l ∈ range 39, C t l * ∑ n ∈ range ne, ec n * ∏ d, s1 k l (↑d) (ea n) (x.ofLp d)
    simp only [← mul_assoc]; refine (HI.lc2 _ _ _ fun k a l b => ?_).2
    --> k : ℕ;  a : k < 39;  l : ℕ;  b : l < 39
    --> ⊢ HI (fun x_1 => KE x x_1 * ub k x_1 * ub l x_1) (∑ x_1 ∈ range ne, ec x_1 * ∏ x_2, s1 k l (↑x_2) (ea x_1) (x.ofLp x_2))
    refine (HI.lc (g:=fun x => ub k x*ub l x) (f:=fun n => gs (ea n) x) fun n h => ?_).cg (fun x => (mul_rotate ..).symm) rfl
    --> n : ℕ;  h : n < ne
    --> ⊢ HI (fun x_1 => ub k x_1 * ub l x_1 * gs (ea n) x x_1) (∏ x_1, s1 k l (↑x_1) (ea n) (x.ofLp x_1))
    exact (HI.p3 fun d => s1e a b d (eap n h) (x d)).cg (fun x => by simp only [ub,gsp,prod_mul_distrib]; ring) rfl
  refine (HI.lc2 (f:=ub) (k:=ub) (fun x => ∫ y, KE x y*(orb m y*orb t y)) _ _ fun i p j q => ?_).cg (fun x => mul_rotate ..) rfl
  --> i : ℕ;  p : i < 39;  j : ℕ;  q : j < 39
  --> ⊢ HI (fun x => (∫ (y : Space), KE x y * (orb m y * orb t y)) * ub i x * ub j x) (∑ k ∈ range 39, C m k * ∑ l ∈ range 39, C t l * UE (max i j) (min i j) (max k l) (min k l))
  simp only [a]; refine HI.cg ?_ (fun x => (mul_rotate ..).symm) rfl
  --> ⊢ HI (fun x => ub i x * ub j x * ∑ x_1 ∈ range 39, C m x_1 * ∑ x_2 ∈ range 39, C t x_2 * ∑ x_3 ∈ range ne, ec x_3 * ∏ x_4, s1 x_1 x_2 (↑x_4) (ea x_3) (x.ofLp x_4)) …
  refine HI.lc fun k r => HI.lc fun l s => ?_
  --> k : ℕ;  r : k < 39;  l : ℕ;  s : l < 39
  --> ⊢ HI (fun x => ub i x * ub j x * ∑ x_1 ∈ range ne, ec x_1 * ∏ x_2, s1 k l (↑x_2) (ea x_1) (x.ofLp x_2)) (UE (max i j) (min i j) (max k l) (min k l))
  rw [UE,if_pos ⟨min_le_max,min_le_max⟩]; refine HI.lc fun n h => ?_
  --> n : ℕ;  h : n < ne
  --> ⊢ HI (fun x => ub i x * ub j x * ∏ x_1, s1 k l (↑x_1) (ea n) (x.ofLp x_1)) (∏ d ∈ range 3, e1 (max i j) (min i j) (max k l) (min k l) d (ea n))
  refine (HI.p3 fun d => e1e (max_lt p q) ((min_le_left i j).trans_lt p) (max_lt r s) ((min_le_left k l).trans_lt r) d (eap n h)).cg (fun x => ?_) (by rw [prod_range])
  --> x : Space
  --> ⊢ ∏ d, s1 (max k l) (min k l) (↑d) (ea n) (x.ofLp d) * b1 (max i j) (↑d) (x.ofLp d) * b1 (min i j) (↑d) (x.ofLp d) = …
  have : ∀ d z, s1 (max k l) (min k l) d (ea n) z=s1 k l d (ea n) z := fun d z => by
    --> d : ℕ;  z : ℝ  ⊢ s1 (max k l) (min k l) d (ea n) z = s1 k l d (ea n) z
    rcases le_total k l with o | o <;> simp [o]
    --> o : k ≤ l  ⊢ s1 l k d (ea n) z = s1 k l d (ea n) z
    rw [← (s1e r s d (eap n h) z).2,← (s1e s r d (eap n h) z).2]; /-> ⊢ ∫ (x : ℝ), (fun t => rexp (-ea n * (t - z) ^ 2) * b1 l d t * b1 k d t) x = ∫ (x : ℝ), (fun t => rexp (-ea n * (t - z) ^ 2) * b1 k d t * b1 l d t) x -/ simp only [mul_right_comm]
  simp only [this,prod_mul_distrib,ub]; /-> ⊢ ((∏ x_1, s1 k l (↑x_1) (ea n) (x.ofLp x_1)) * ∏ x_1, b1 (max i j) (↑x_1) (x.ofLp x_1)) * ∏ x_1, b1 (min i j) (↑x_1) (x.ofLp x_1) = ((∏ x_1, b1 i (↑x_1) (x.ofLp x_1)) * ∏ x_1, b1 j (↑x_1) (x.ofLp x_1)) * … -/ rcases le_total i j with o | o <;> simp only [max_eq_left,max_eq_right,min_eq_left,min_eq_right,o] <;> ring
lemma OVe (k l) : HI (fun x => GS nn nc na (ps l) x*orb k x*orb k x) (OV k l) := HI.lc2 _ _ _ fun _ a _ b => UVe a b l
lemma OTe (k) : ∑ d, ∫ x, pd d (orb k) x*pd d (orb k) x = OT k := by
  have e : ∀ d x, pd d (orb k) x=∑ i ∈ range 39, Numerics.C k i*pd d (ub i) x := fun d x => by
    --> d : Fin 3;  x : Space  ⊢ pd d (orb k) x = ∑ i ∈ range 39, C k i * pd d (ub i) x
    rw [← oHe]; change hp d (oH k) x=_; unfold oH; lin; /-> ⊢ ↑(∑ x, C k ↑x • (hp d) ⟨ub ↑x, ⋯⟩) x = ∑ i ∈ range 39, C k i * pd d (ub i) x -/ simp [sum_range,hp]
  have := fun d => (HI.lc2 _ (Numerics.C k) (Numerics.C k) fun _ a _ b => UTe a b d).2
  --> this : ∀ (d : Fin 3), ∫ (x : Space), (fun x => (1 * ∑ i ∈ range 39, C k i * pd d (ub i) x) * ∑ i ∈ range 39, C k i * pd d (ub i) x) x = ∑ i ∈ range 39, C k i * ∑ j ∈ range 39, C k j * ∏ d_1, if d_1 = d then t1 i j ↑d_1 else s1 i j (↑d_1) 0 0
  simp only [one_mul,← e] at this; simp only [this,OT,UT,sum_range (n:=3),prod_range,Fin.val_inj,mul_sum]
  --> this : ∀ (d : Fin 3), ∫ (x : Space), pd d (orb k) x * pd d (orb k) x = …
  --> ⊢ ∑ x, ∑ x_1 ∈ range 39, ∑ i ∈ range 39, C k x_1 * (C k i * ∏ d, if d = x then t1 x_1 i ↑d else s1 x_1 i (↑d) 0 0) = ∑ x ∈ range 39, ∑ x_1 ∈ range 39, ∑ i, C k x * (C k x_1 * ∏ x_2, if x_2 = i then t1 x x_1 ↑x_2 else s1 x x_1 (↑x_2) 0 0)
  rw [sum_comm]; /-> ⊢ ∑ y ∈ range 39, ∑ x, ∑ i ∈ range 39, C k y * (C k i * ∏ d, if d = x then t1 y i ↑d else s1 y i (↑d) 0 0) = … -/ exact rc fun _ _ => sum_comm
lemma orth {k l} (a : k<6) (b : l<6) : HI (fun x => orb k x*orb l x) (de k l) := by
  let v (c : ℕ → ℝ) : Pf.D1 := ∑ i : Fin 39, c i • hd ⟨_,ubH i.2⟩
  have I := fun c d => HI.lc2 _ c d fun _ a _ b => USe a b
  --> I : ∀ (c d : ℕ → ℝ), HI (fun x => (1 * ∑ i ∈ range 39, c i * ub i x) * ∑ i ∈ range 39, d i * ub i x) (∑ i ∈ range 39, c i * ∑ j ∈ range 39, d j * US i j)
  have e : ∀ c d : ℕ → ℝ, ∑ i ∈ range 39, c i*∑ j ∈ range 39, d j*US i j = ip (v c) (v d) := fun c d => by rw [← (I c d).2,ipd]; /-> c d : ℕ → ℝ  ⊢ ∫ (x : Space), (fun x => (1 * ∑ i ∈ range 39, c i * ub i x) * ∑ i ∈ range 39, d i * ub i x) x = ∫ (x : Space), ↑(v c) x * ↑(v d) x -/ simp [v,sum_range]
  have r : ∀ k, v (O k)=v (C0 k)-∑ l ∈ range k, (ip (v (C0 k)) (v (O l))/On l) • v (O l) := fun k => by
    --> a : k✝ < 6  ⊢ v (O k) = v (C0 k) - ∑ l ∈ range k, ((ip (v (C0 k))) (v (O l)) / On l) • v (O l)
    simp only [← e]; simp only [v,smul_sum,smul_smul]; rw [sum_comm,← sum_sub_distrib]; refine sum_congr rfl fun i _ => ?_
    --> i : Fin 39;  x✝ : i ∈ univ
    --> ⊢ O k ↑i • hd ⟨ub ↑i, ⋯⟩ = C0 k ↑i • hd ⟨ub ↑i, ⋯⟩ - ∑ x ∈ range k, ((∑ i ∈ range 39, C0 k i * ∑ j ∈ range 39, O x j * US i j) / On x * O x ↑i) • hd ⟨ub ↑i, ⋯⟩
    rw [← sum_smul,O.eq_1 k]; /-> ⊢ (C0 k ↑i - ∑ l ∈ range k, ((∑ i ∈ range 39, C0 k i * ∑ j ∈ range 39, O l j * US i j) / ∑ i ∈ range 39, O l i * ∑ j ∈ range 39, O l j * US i j) * O l ↑i) • hd ⟨ub ↑i, ⋯⟩ = C0 k ↑i • hd ⟨ub ↑i, ⋯⟩ - (∑ i_1 ∈ range k, (∑ i ∈ range 39, C0 k i * ∑ j ∈ range 39, O i_1 j * US i j) / On i_1 * O i_1 ↑i) • hd ⟨ub ↑i, ⋯⟩ -/ exact sub_smul (R:=ℝ) (M:=Pf.D1) _ _ _
  have n : ∀ k, ip (v (O k)) (v (O k))=On k := fun k => (e _ _).symm
  have o : ∀ k<6, ∀ l<k, ip (v (O k)) (v (O l))=0 := fun k => by
    --> a : k✝ < 6  ⊢ k < 6 → ∀ l < k, (ip (v (O k))) (v (O l)) = 0
    induction k using Nat.strong_induction_on with | _ k ih =>
    --> ih : ∀ m < k, m < 6 → ∀ l < m, (ip (v (O m))) (v (O l)) = 0
    intro a l b; rw [r k]; lin; rw [sum_eq_single_of_mem l (mem_range.2 b),n,div_mul_cancel₀ _ (fO.2.1 l (by omega)).ne',sub_self]
    --> b✝ : l✝ < 6;  a : k < 6;  b : l < k
    --> ⊢ ∀ b ∈ range k, b ≠ l → (ip (v (C0 k))) (v (O b)) / On b * (ip (v (O b))) (v (O l)) = 0
    intro j m c; rw [mem_range] at m; rcases c.lt_or_gt with c | c
    --> j : ℕ;  m : j < k;  c✝ : j ≠ l;  c : j < l
    --> ⊢ (ip (v (C0 k))) (v (O j)) / On j * (ip (v (O j))) (v (O l)) = 0
    · rw [ipc (v (O j)),ih l b (by omega) j c,mul_zero]
    --> j : ℕ;  m : j < k;  c✝ : j ≠ l;  c : l < j
    --> ⊢ (ip (v (C0 k))) (v (O j)) / On j * (ip (v (O j))) (v (O l)) = 0
    · rw [ih j m (by omega) l c,mul_zero]
  have c : ∀ k, v (Numerics.C k)=(√(On k))⁻¹ • v (O k) := fun k => by simp only [v,smul_sum,smul_smul,Numerics.C,div_eq_inv_mul]
  refine (I (Numerics.C k) (Numerics.C l)).cg (by simp [orb]) ?_
  --> ⊢ ∑ i ∈ range 39, C k i * ∑ j ∈ range 39, C l j * US i j = de k l
  rw [e,c,c,dee]; lin; rcases lt_trichotomy k l with h | rfl | h
  --> h : k < l  ⊢ (√(On l))⁻¹ * ((√(On k))⁻¹ * (ip (v (O k))) (v (O l))) = if k = l then 1 else 0
  · rw [ipc,o l b k h]; /-> ⊢ (√(On l))⁻¹ * ((√(On k))⁻¹ * 0) = if k = l then 1 else 0 -/ simp [h.ne]
  --> b : k < 6  ⊢ (√(On k))⁻¹ * ((√(On k))⁻¹ * (ip (v (O k))) (v (O k))) = if k = k then 1 else 0
  · have p := fO.2.1 k a; rw [n,if_pos rfl]; field_simp; /-> p : 0 < On k  ⊢ On k = √(On k) ^ 2 -/ rw [sq_sqrt p.le]
  --> h : l < k  ⊢ (√(On l))⁻¹ * ((√(On k))⁻¹ * (ip (v (O k))) (v (O l))) = if k = l then 1 else 0
  · rw [o k a l h]; simp [h.ne']
def Psi (x : Cf) := ∑ m ∈ range 2, Sl orb m x
lemma Psie (x) : Psi x=Sl orb 0 x+Sl orb 1 x := by rw [Psi,sum_range_succ,sum_range_one]
lemma PsiR (g : Space → Space) (h : ∀ x, g x 2=x 2) (k : ∀ x y, g x 0*g y 0+g x 1*g y 1=x 0*y 0+x 1*y 1) (x : Cf) : Psi (g∘x)=Psi x := by
  have e : ∀ i x, gs (ua i) (uP i) (g x)=gs (ua i) (uP i) x := fun i x => by simp only [gs,nsq]; /-> i : ℕ;  x : Space  ⊢ rexp (-ua i * ∑ x_1, ((g x).ofLp x_1 - (uP i).ofLp x_1) ^ 2) = rexp (-ua i * ∑ x_1, (x.ofLp x_1 - (uP i).ofLp x_1) ^ 2) -/ simp [Fin.sum_univ_three,uP,sq,h,k]
  obtain ⟨_,_,a,b,c⟩ := fO
  --> left✝¹ : ∀ i < 39, 0 < ua i;  left✝ : ∀ k < 6, 0 < On k;  a : ∀ k < 4, ∀ i < 39, ut i = 0 ∨ O k i = 0
  --> b : ∀ i < 27, O 4 i = 0 ∧ O 5 i = 0
  --> c : ∀ i < 6, O 4 (33 + i) = 0 ∧ O 5 (27 + i) = 0 ∧ O 5 (33 + i) = O 4 (27 + i) ∧ ua (33 + i) = ua (27 + i) ∧ uz (33 + i) = uz (27 + i) ∧ ut (27 + i) = 1 ∧ ut (33 + i) = 2
  have p : ∀ x, orb 4 x=x 0*∑ i ∈ range 6, Numerics.C 4 (27+i)*gs (ua (27+i)) (uP (27+i)) x ∧ orb 5 x=x 1*∑ i ∈ range 6, Numerics.C 4 (27+i)*gs (ua (27+i)) (uP (27+i)) x := fun x => by
    --> x : Space
    --> ⊢ orb 4 x = x.ofLp 0 * ∑ i ∈ range 6, C 4 (27 + i) * gs (ua (27 + i)) (uP (27 + i)) x ∧ orb 5 x = x.ofLp 1 * ∑ i ∈ range 6, C 4 (27 + i) * gs (ua (27 + i)) (uP (27 + i)) x
    have s : ∀ f : ℕ → ℝ, ∑ i ∈ range 39, f i=∑ i : Fin 27, f i+∑ i : Fin 6, f (27+i)+∑ i : Fin 6, f (33+i) := fun f => by rw [sum_range_add f 33 6,sum_range_add f 27 6]; /-> f : ℕ → ℝ  ⊢ ∑ x ∈ range 27, f x + ∑ x ∈ range 6, f (27 + x) + ∑ x ∈ range 6, f (33 + x) = ∑ i, f ↑i + ∑ i, f (27 + ↑i) + ∑ i, f (33 + ↑i) -/ simp only [sum_range]
    have b := fun i : Fin 27 => b i i.2; have c := fun i : Fin 6 => c i i.2
    --> b : ∀ (i : Fin 27), O 4 ↑i = 0 ∧ O 5 ↑i = 0
    --> c : ∀ (i : Fin 6), O 4 (33 + ↑i) = 0 ∧ O 5 (27 + ↑i) = 0 ∧ O 5 (33 + ↑i) = O 4 (27 + ↑i) ∧ ua (33 + ↑i) = ua (27 + ↑i) ∧ uz (33 + ↑i) = uz (27 + ↑i) ∧ ut (27 + ↑i) = 1 ∧ ut (33 + ↑i) = 2
    have u : ∀ i j : Fin 6, US (33+i) (33+j)=US (27+i) (27+j) := fun i j => by
      --> i j : Fin 6  ⊢ US (33 + ↑i) (33 + ↑j) = US (27 + ↑i) (27 + ↑j)
      simp only [US,prod_range_succ,prod_range_zero,one_mul]; rw [mul_comm (s1 _ _ 0 0 0)]; /-> ⊢ s1 (33 + ↑i) (33 + ↑j) 1 0 0 * s1 (33 + ↑i) (33 + ↑j) 0 0 0 * s1 (33 + ↑i) (33 + ↑j) 2 0 0 = s1 (27 + ↑i) (27 + ↑j) 0 0 0 * s1 (27 + ↑i) (27 + ↑j) 1 0 0 * s1 (27 + ↑i) (27 + ↑j) 2 0 0 -/ simp [s1,PB,PC,P0,P1,P2,be,uc,c]
    have : On 5=On 4 := by simp only [On,s,b,c,u,zero_mul,sum_const_zero,zero_add,add_zero]
    simp only [orb,s]; /-> ⊢ ∑ i, C 4 ↑i * ub (↑i) x + ∑ i, C 4 (27 + ↑i) * ub (27 + ↑i) x + ∑ i, C 4 (33 + ↑i) * ub (33 + ↑i) x = … ∧ ∑ i, C 5 ↑i * ub (↑i) x + ∑ i, C 5 (27 + ↑i) * ub (27 + ↑i) x + ∑ i, C 5 (33 + ↑i) * ub (33 + ↑i) x = … -/ simp [Numerics.C,b,c,this,ube,uP,sum_range,mul_sum,mul_left_comm]
  rw [Psie,Psie]; refine SlR _ g (fun l m x => rc fun i n => ?_) (fun x y => ?_) x
  --> l : ℕ;  m : l < 4;  x : Space;  i : ℕ;  n : i < 39  ⊢ C l i * ub i (g x) = C l i * ub i x
  · rcases a l m i n with z | z <;> simp [ube,Numerics.C,z,e]
  --> x y : Space
  --> ⊢ orb 4 (g x) * orb 4 (g y) + orb 5 (g x) * orb 5 (g y) = orb 4 x * orb 4 y + orb 5 x * orb 5 y
  · simp only [p,e,mul_mul_mul_comm _ (Finset.sum ..) _ (Finset.sum ..),← add_mul,k]

end Pf
end
noncomputable section
open MeasureTheory Finset Real Function
set_option maxHeartbeats 1000000 set_option maxRecDepth 10000 namespace Pf
open Numerics
lemma fub {α : Type} [MeasureSpace α] [SigmaFinite (volume : Measure α)] {K : α → Space → ℝ} {R w : α → ℝ} (h : ∀ x, HI (K x) (R x)) (b : Bd R) (i : Integrable w) (m : Measurable fun p : α × Space => K p.1 p.2) (p : ∀ x z, 0≤K x z) : HI (fun z => ∫ x, K x z*w x) (∫ x, R x*w x) := by
  have : Integrable (fun p : α × Space => K p.1 p.2*w p.1) (volume.prod volume) := by
    refine (integrable_prod_iff (m.aestronglyMeasurable.mul i.1.comp_fst)).2 ⟨.of_forall fun x => (h x).1.mul_const (w x),?_⟩
    --> ⊢ Integrable (fun x => ∫ (y : Space), ‖((fun p => K p.1 p.2) * fun z => w z.1) (x, y)‖ ∂volume) volume
    simpa [abs_of_nonneg (p _ _),integral_mul_const,(h _).2] using b.int i.norm
  refine ⟨this.integral_prod_right,?_⟩
  --> ⊢ ∫ (x : Space), (fun z => ∫ (x : α), K x z * w x) x = ∫ (x : α), R x * w x
  rw [← integral_integral_swap (f:=fun x z => K x z*w x) this]; /-> ⊢ ∫ (x : α) (y : Space), K x y * w x = ∫ (x : α), R x * w x -/ simp only [integral_mul_const,(h _).2]
lemma gz (c x) : gs 0 c x=1 := by simp [gs]
def pp (k : ℕ) := GS (np k) (pc k) (pa k) (ps 0)
def qq (k : ℕ) (z : Space) := ∑ l ∈ range 2, GS (nq k l) (qc k l) (qa k l) (ps l) z
def Rk (k : ℕ) (x : Space) := ∑ i ∈ range (np k), GS (np k) (hc k i) (ha k i) (ps 0) x
def Vk (k l : ℕ) (x : Space) := ∑ i ∈ range (np k), GS (nq k l) (fun j => 2*vc k l i j) (va k l i) (ps l) x
def Ck (k : ℕ) := kw k*∑ l ∈ range 2, ∑ i ∈ range (nq k l), qc k l i*∑ m ∈ range 2, ∑ j ∈ range (nq k m), qc k m j*ov (qa k l i) (qa k m j) (ds l m)
def Jk (k : ℕ) (y x : Space) := 2*kw k*vol (2*ku k)*gs (ku k/2) y x
def R2 (k : ℕ) (x : Cf) := ∑ i, (Rk k (x i)-Vk k 0 (x i)-Vk k 1 (x i)+∑ j ∈ Iio i, Jk k (x j) (x i))+Ck k
lemma Bd.sub {α : Type} [MeasureSpace α] {f g : α → ℝ} (a : Bd f) (b : Bd g) : Bd fun x => f x-g x := by simpa [sub_eq_add_neg] using a.add ((Bd.const (-1)).mul b)
lemma sIio (i : Fin 8) (f : Fin 8 → ℝ) : ∑ j ∈ Iio i, f j=∑ j, if j < i then f j else 0 := by rw [← sum_filter]; congr 1; ext; simp
lemma gB (k z) : Bd (gs |ku k| z) := gsB (abs_nonneg _) z
def vz (k : ℕ) (z : Space) := ml (gB k z) ph
def KI (f g : Pf.D1) (v : ℝ) := HI (fun z => ∑ k ∈ range nk, kw k*pp k z^2*(ip (vz k z) f*ip (vz k z) g)) v
lemma KI.sy {f g v} (h : KI f g v) : KI g f v := HI.cg h (fun _ => rc fun _ _ => by ring) rfl
lemma KI.li [Fact Facts] {f n c} {g : ℕ → Pf.D1} {v : ℕ → ℝ} (h : ∀ i<n, KI f (g i) (v i)) : KI f (lc n c g) (∑ i ∈ range n, c i*v i) := (HI.rs fun i k => HI.mul (h i k) (c i)).cg (fun z => by simp only [mul_sum]; rw [sum_comm]; exact rc fun k _ => by rw [lcm' (ip (vz k z)) n c g,mul_sum,mul_sum]; exact rc fun _ _ => by ring) rfl
variable [Fact Facts]
section
variable {k : ℕ} (h : k<nk)
include h
lemma kab : |ku k|=ku k := abs_of_pos (f1 k h).2.1
lemma RkB : Bd (Rk k) := .rs fun _ a => GSB (fun _ b => hap h a b) _ _
lemma VkB (l) (a : l<2) : Bd (Vk k l) := .rs fun i b => GSB (fun j c => by
  --> ⊢ 0 ≤ va k l i j
  obtain ⟨_,u,p,q,_⟩ := f1 k h; have := p i b; have := q l a j c; unfold va; positivity) _ _
lemma JkB (i j) : Bd fun x : Cf => Jk k (x j) (x i) := (Bd.const _).mul (by
  --> ⊢ Bd fun x => gs (ku k / 2) (x j) (x i)
  simpa [gs] using (gsB (half_pos (f1 k h).2.1).le 0).comp (k:=fun x : Cf => x i-x j) (by fun_prop))
lemma R2B : Bd (R2 k) := (Bd.sum fun i _ => ((((RkB h).sub (VkB h 0 (by simp))).sub (VkB h 1 (by simp))).comp (measurable_pi_apply i)).add (.sum fun j _ => JkB h i j)).add (.const _)
lemma Rke (x) : HI (fun z => kw k*(pp k z*gs (ku k) z x)^2) (Rk k x) := by
  obtain ⟨_,u,p,_⟩ := f1 k h
  --> left✝ : 0 < kw k;  u : 0 < ku k;  p : ∀ i < np k, 0 ≤ pa k i
  --> right✝ : (∀ l < 2, ∀ i < nq k l, 0 < qa k l i) ∧ (nq k 1 = 0 ∨ ∀ i < np k, pa k i = 0)
  refine ((HI.lc2 (f:=fun i => gs (pa k i) (ps 0)) (k:=fun i => gs (pa k i) (ps 0)) (gs (2*ku k) x) (pc k) (pc k) fun i a j b => (g2 (a:=pa k i+pa k j) (b:=2*ku k) (by linarith [p i a,p j b]) (ps 0) x).cg (fun z => by rw [gadd]; ring) rfl : HI (fun z => _*pp k z*pp k z) _).mul (kw k)).cg (fun z => ?_) ?_
  --> z : Space
  --> ⊢ kw k * ((gs (2 * ku k) x z * ∑ i ∈ range (np k), pc k i * gs (pa k i) (ps 0) z) * ∑ i ∈ range (np k), pc k i * gs (pa k i) (ps 0) z) = kw k * (pp k z * gs (ku k) z x) ^ 2
  · simp only [two_mul,gadd,gsy _ z x,pp,GS]; /-> ⊢ kw k * ((gs (ku k) x z * gs (ku k) x z * …) * …) = kw k * ((∑ i ∈ range (np k), pc k i * gs (pa k i) (ps 0) z) * gs (ku k) x z) ^ 2 -/ ring
  --> ⊢ kw k * ∑ i ∈ range (np k), pc k i * ∑ j ∈ range (np k), pc k j * ov (pa k i + pa k j) (2 * ku k) (‖ps 0 - x‖ ^ 2) = Rk k x
  · simp only [Rk,GS,mul_sum]; /-> ⊢ ∑ x_1 ∈ range (np k), ∑ i ∈ range (np k), kw k * (pc k x_1 * (pc k i * ov (pa k x_1 + pa k i) (2 * ku k) (‖ps 0 - x‖ ^ 2))) = ∑ i ∈ range (np k), ∑ i_1 ∈ range (np k), hc k i i_1 * gs (ha k i i_1) (ps 0) x -/ exact rc fun _ _ => rc fun _ _ => by simp only [ov,hc,ha,gs,norm_sub_rev x]; /-> x✝² : x✝³ < np k;  x✝ : x✝¹ < np k  ⊢ kw k * (pc k x✝³ * (pc k x✝¹ * (vol (pa k x✝³ + pa k x✝¹ + 2 * ku k) * rexp (-((pa k x✝³ + pa k x✝¹) * (2 * ku k) / (pa k x✝³ + pa k x✝¹ + 2 * ku k)) * ‖ps 0 - x‖ ^ 2)))) = kw k * (pc k x✝³ * pc k x✝¹) * vol (pa k x✝³ + pa k x✝¹ + 2 * ku k) * rexp (-((pa k x✝³ + pa k x✝¹) * (2 * ku k) / (pa k x✝³ + pa k x✝¹ + 2 * ku k)) * ‖ps 0 - x‖ ^ 2) -/ ring
lemma Vke (l) (c : l<2) (x) : HI (fun z => 2*kw k*(gs (ku k) z x*pp k z*GS (nq k l) (qc k l) (qa k l) (ps l) z)) (Vk k l x) := by
  obtain ⟨_,u,p,q,o⟩ := f1 k h
  --> left✝ : 0 < kw k;  u : 0 < ku k;  p : ∀ i < np k, 0 ≤ pa k i;  q : ∀ l < 2, ∀ i < nq k l, 0 < qa k l i
  --> o : nq k 1 = 0 ∨ ∀ i < np k, pa k i = 0
  refine ((HI.lc2 (n:=np k) (m:=nq k l) (f:=fun i => gs (pa k i) (ps 0)) (k:=fun i => gs (qa k l i) (ps l)) (fun z => gs (ku k) z x) (pc k) (qc k l) fun i a j b => (g2 (a:=pa k i+qa k l j) (b:=ku k) (by linarith [p i a,q l c j b]) (ps l) x).cg (fun z => ?_) rfl).mul (2*kw k)).cg (fun z => rfl) ?_
  --> i : ℕ;  a : i < np k;  j : ℕ;  b : j < nq k l;  z : Space
  --> ⊢ gs (pa k i + qa k l j) (ps l) z * gs (ku k) x z = gs (ku k) z x * gs (pa k i) (ps 0) z * gs (qa k l j) (ps l) z
  · rw [gadd,gsy _ z x]; interval_cases l; /-> c : 0 < 2;  b : j < nq k 0  ⊢ gs (pa k i) (ps 0) z * gs (qa k 0 j) (ps 0) z * gs (ku k) x z = gs (ku k) x z * gs (pa k i) (ps 0) z * gs (qa k 0 j) (ps 0) z -/ ring
    --> c : 1 < 2;  b : j < nq k 1
    --> ⊢ gs (pa k i) (ps 1) z * gs (qa k 1 j) (ps 1) z * gs (ku k) x z = gs (ku k) x z * gs (pa k i) (ps 0) z * gs (qa k 1 j) (ps 1) z
    simp only [o.resolve_left (by omega) i a,gz]; /-> ⊢ 1 * gs (qa k 1 j) (ps 1) z * gs (ku k) x z = gs (ku k) x z * 1 * gs (qa k 1 j) (ps 1) z -/ ring
  --> ⊢ 2 * kw k * ∑ i ∈ range (np k), pc k i * ∑ j ∈ range (nq k l), qc k l j * ov (pa k i + qa k l j) (ku k) (‖ps l - x‖ ^ 2) = Vk k l x
  · simp only [Vk,GS,mul_sum]; /-> ⊢ ∑ x_1 ∈ range (np k), ∑ i ∈ range (nq k l), 2 * kw k * (pc k x_1 * (qc k l i * ov (pa k x_1 + qa k l i) (ku k) (‖ps l - x‖ ^ 2))) = ∑ i ∈ range (np k), ∑ x_1 ∈ range (nq k l), 2 * vc k l i x_1 * gs (va k l i x_1) (ps l) x -/ exact rc fun _ _ => rc fun _ _ => by simp only [ov,vc,va,gs,norm_sub_rev x]; /-> x✝² : x✝³ < np k;  x✝ : x✝¹ < nq k l  ⊢ 2 * kw k * (pc k x✝³ * (qc k l x✝¹ * (vol (pa k x✝³ + qa k l x✝¹ + ku k) * rexp (-((pa k x✝³ + qa k l x✝¹) * ku k / (pa k x✝³ + qa k l x✝¹ + ku k)) * ‖ps l - x‖ ^ 2)))) = 2 * (kw k * (pc k x✝³ * qc k l x✝¹) * vol (pa k x✝³ + qa k l x✝¹ + ku k)) * rexp (-((pa k x✝³ + qa k l x✝¹) * ku k / (pa k x✝³ + qa k l x✝¹ + ku k)) * ‖ps l - x‖ ^ 2) -/ ring
lemma Cke : HI (fun z => kw k*(qq k z*qq k z)) (Ck k) := by
  have w {g : Space → ℝ} {a : ℕ → ℕ → ℝ} (e : ∀ l i, 0<qa k l i → HI (fun x => g x*gs (qa k l i) (ps l) x) (a l i)) : HI (fun x => qq k x*g x) (∑ l ∈ range 2, ∑ i ∈ range (nq k l), qc k l i*a l i) :=
    (HI.rs fun l p => HI.lc fun i q => e l i ((f1 k h).2.2.2.1 l p i q)).cg (fun x => by rw [← mul_sum,mul_comm]; rfl) rfl
  simp only [Ck,dse]; /-> ⊢ HI (fun z => kw k * (qq k z * qq k z)) (kw k * ∑ x ∈ range 2, ∑ x_1 ∈ range (nq k x), qc k x x_1 * ∑ x_2 ∈ range 2, ∑ x_3 ∈ range (nq k x_2), qc k x_2 x_3 * ov (qa k x x_1) (qa k x_2 x_3) (‖ps x - ps x_2‖ ^ 2)) -/ exact (w fun l i a => w fun m j b => g2 (add_pos a b) _ _).mul _
lemma vze {a} (p : 0<a) (i z) : ip (vz k z) (hd (gh a i)) = ∑ l ∈ range 5, fc l*(rexp (-(a*fa l/(a+fa l))*ds i 0)*(vol (a+fa l+ku k)*gs ((a+fa l)*ku k/(a+fa l+ku k)) (ct a (fa l) (ps i) (ps 0)) z)) := by
  refine (HI.cg (HI.lc (g:=fun x => gs (ku k) z x*gs a (ps i) x) (f:=fun l => gs (fa l) (ps 0)) fun l b => ?_) (fun x => ?_) rfl).2
  --> l : ℕ;  b : l < 5  ⊢ HI (fun x => gs (ku k) z x * gs a (ps i) x * gs (fa l) (ps 0) x) …
  · have q := add_pos p (fap l b)
    --> q : 0 < a + fa l
    refine ((g2 (add_pos q (f1 k h).2.1) (ct a (fa l) (ps i) (ps 0)) z).mul (rexp (-(a*fa l/(a+fa l))*ds i 0))).cg (fun x => ?_) (by rw [norm_sub_rev]; /-> ⊢ … * ov (a + fa l) (ku k) (‖z - ct a (fa l) (ps i) (ps 0)‖ ^ 2) = rexp (-(a * fa l / (a + fa l)) * ds i 0) * … -/ rfl)
    --> x : Space
    --> ⊢ … * (gs (a + fa l) (ct a (fa l) (ps i) (ps 0)) x * gs (ku k) z x) = gs (ku k) z x * gs a (ps i) x * gs (fa l) (ps 0) x
    rw [← mul_assoc,dse,← gmul q]; /-> ⊢ gs a (ps i) x * gs (fa l) (ps 0) x * gs (ku k) z x = gs (ku k) z x * gs a (ps i) x * gs (fa l) (ps 0) x -/ ring
  --> x : Space
  --> ⊢ gs (ku k) z x * gs a (ps i) x * ∑ i ∈ range 5, fc i * gs (fa i) (ps 0) x = ↑(vz k z) x * ↑(hd (gh a i)) x
  · simp only [vz,ml,hda,ghe p,kab h,phe]; /-> ⊢ … = (gs (ku k) z x * ∑ i ∈ range 5, fc i * gs (fa i) (ps 0) x) * gs a (ps i) x -/ ring
lemma k3eo {a b} (p : 0<a) (q : 0<b) (A B) : HI (fun z => pp k z^2*(vol (a+ku k)*gs (a*ku k/(a+ku k)) A z)*(vol (b+ku k)*gs (b*ku k/(b+ku k)) B z)) (k3o a b (ku k) (‖A-B‖^2) (‖A-ps 0‖^2) (‖B-ps 0‖^2) k) := by
  obtain ⟨_,u,r,_⟩ := f1 k h
  --> left✝ : 0 < kw k;  u : 0 < ku k;  r : ∀ i < np k, 0 ≤ pa k i
  --> right✝ : (∀ l < 2, ∀ i < nq k l, 0 < qa k l i) ∧ (nq k 1 = 0 ∨ ∀ i < np k, pa k i = 0)
  refine ((HI.rs fun i c => HI.rs fun j d => (g3 (a:=a*ku k/(a+ku k)) (b:=b*ku k/(b+ku k)) (by positivity) (add_nonneg (r i c) (r j d)) A B (ps 0)).mul (pc k i*pc k j)).mul (vol (a+ku k)*vol (b+ku k))).cg (fun z => ?_) rfl
  --> z : Space
  --> ⊢ vol (a + ku k) * vol (b + ku k) * ∑ i ∈ range (np k), ∑ i_1 ∈ range (np k), pc k i * pc k i_1 * (gs (a * ku k / (a + ku k)) A z * gs (b * ku k / (b + ku k)) B z * gs (pa k i + pa k i_1) (ps 0) z) = …
  simp only [pp,GS,sq,mul_sum,sum_mul,gadd]; /-> ⊢ ∑ x ∈ range (np k), ∑ i ∈ range (np k), vol (a + ku k) * vol (b + ku k) * (pc k x * pc k i * (… * (gs (pa k x) (ps 0) z * gs (pa k i) (ps 0) z))) = ∑ x ∈ range (np k), ∑ i ∈ range (np k), pc k i * gs (pa k i) (ps 0) z * (pc k x * gs (pa k x) (ps 0) z) * … * … -/ exact rc fun _ _ => rc fun _ _ => by ring
lemma k3e {a b} (p : 0<a) (q : 0<b) (A B) : HI (fun z => pp k z^2*(vol (a+ku k)*gs (a*ku k/(a+ku k)) A z)*(vol (b+ku k)*gs (b*ku k/(b+ku k)) B z)) (k3 a b (ku k) (‖A-B‖^2) (‖A-ps 0‖^2) (‖B-ps 0‖^2) k) := by
  refine (k3eo (k:=k) (by assumption) p q A B).cg (fun _ => rfl) ?_
  --> ⊢ k3o a b (ku k) (‖A - B‖ ^ 2) (‖A - ps 0‖ ^ 2) (‖B - ps 0‖ ^ 2) k = k3 a b (ku k) (‖A - B‖ ^ 2) (‖A - ps 0‖ ^ 2) (‖B - ps 0‖ ^ 2) k
  simp only [k3,k3o]; congr 1
  first | refine symS _ id _ ?_ | refine (symS _ id _ ?_).symm
  --> ⊢ ∀ (a_1 b_1 : ℕ), pc k a_1 * pc k b_1 * o3 (a * ku k / (a + ku k)) (b * ku k / (b + ku k)) (pa k a_1 + pa k b_1) (‖A - B‖ ^ 2) (‖A - ps 0‖ ^ 2) (‖B - ps 0‖ ^ 2) = pc k b_1 * pc k a_1 * o3 (a * ku k / (a + ku k)) (b * ku k / (b + ku k)) (pa k b_1 + pa k a_1) (‖A - B‖ ^ 2) (‖A - ps 0‖ ^ 2) (‖B - ps 0‖ ^ 2)
  intro i j; rw [add_comm (pa k i)]; /-> i j : ℕ  ⊢ pc k i * pc k j * o3 (a * ku k / (a + ku k)) (b * ku k / (b + ku k)) (pa k j + pa k i) (‖A - B‖ ^ 2) (‖A - ps 0‖ ^ 2) (‖B - ps 0‖ ^ 2) = pc k j * pc k i * o3 (a * ku k / (a + ku k)) (b * ku k / (b + ku k)) (pa k j + pa k i) (‖A - B‖ ^ 2) (‖A - ps 0‖ ^ 2) (‖B - ps 0‖ ^ 2) -/ ring
lemma pp1 (z) (n : 0<‖z-ps 0‖) : pp k z^2≤1 := by
  have P := fun (c : ℕ → ℝ) w => ((Ps.one (c:=1) le_rfl).add (Ps.sum fun j l => Ps.one (c:=c j) ((f1 k h).2.2.1 j l))).rad 30000 0.0 0.0 (by norm_num) w (ps 0) z n
  have l : k<9 := h.trans_le fD.2.2
  have a := P (pc k) (by clear P; interval_cases k; /-> h : 0 < nk;  l : 0 < 9  ⊢ (long) -/ exacts [fr3,fr5,fr7,fr9,fr11,fr13,fr15,fr17,fr19])
  --> a : 0 ≤ (fun c a => c * gs a (ps 0) z) 1 0 + ∑ i ∈ range (np k), (fun c a => c * gs a (ps 0) z) (pc k i) (pa k i) + (0.0 / ‖z - ps 0‖ + 0.0 / ‖z - ps 0‖ ^ 2)
  have b := P (fun j => -pc k j) (by clear P a; interval_cases k; exacts [fr4,fr6,fr8,fr10,fr12,fr14,fr16,fr18,fr20])
  --> b : 0 ≤ (fun c a => c * gs a (ps 0) z) 1 0 + ∑ i ∈ range (np k), (fun c a => c * gs a (ps 0) z) (-pc k i) (pa k i) + (0.0 / ‖z - ps 0‖ + 0.0 / ‖z - ps 0‖ ^ 2)
  norm_num [gz] at a b; unfold pp GS; /-> a : 0 ≤ 1 + ∑ x ∈ range (np k), pc k x * gs (pa k x) (ps 0) z;  b : ∑ x ∈ range (np k), pc k x * gs (pa k x) (ps 0) z ≤ 1  ⊢ (∑ i ∈ range (np k), pc k i * gs (pa k i) (ps 0) z) ^ 2 ≤ 1 -/ nlinarith
lemma sqI (ψ : D Cf) : ∃ F, HI F (∫ x, R2 k x*ψ x^2) ∧ ∀ z, 0<‖z-ps 0‖ → kw k*∫ x, (pp k z*∑ i, gs |ku k| z (x i)-qq k z)^2*ψ x^2 ≤ F z := by
  obtain ⟨w,u,_⟩ := f1 k h
  --> w : 0 < kw k;  u : 0 < ku k
  --> right✝ : (∀ i < np k, 0 ≤ pa k i) ∧ (∀ l < 2, ∀ i < nq k l, 0 < qa k l i) ∧ (nq k 1 = 0 ∨ ∀ i < np k, pa k i = 0)
  have J (y x) : HI (fun z => 2*kw k*(gs (ku k) z x*gs (ku k) z y)) (Jk k y x) := ((g2 (add_pos u u) x y).mul (2*kw k)).cg (fun z => by rw [gsy _ x,gsy _ y]) (by
    --> y x : Space  ⊢ 2 * kw k * ov (ku k) (ku k) (‖x - y‖ ^ 2) = Jk k y x
    rw [ov,show ku k*ku k/(ku k+ku k)=ku k/2 by field_simp; ring,Jk,two_mul (ku k),gs]; /-> ⊢ 2 * kw k * (vol (ku k + ku k) * rexp (-(ku k / 2) * ‖x - y‖ ^ 2)) = 2 * kw k * vol (ku k + ku k) * rexp (-(ku k / 2) * ‖x - y‖ ^ 2) -/ ring)
  have P (z) : pp k z^2≤1 := by
    have c : IsClosed {z | pp k z^2≤1} := isClosed_le (by unfold pp GS gs; fun_prop) continuous_const
    exact closure_minimal (fun z n => pp1 h z (norm_sub_pos_iff.2 n)) c (dense_compl_singleton (ps 0) z)
  have I (x : Cf) : HI (fun z => kw k*((pp k z*∑ i, gs (ku k) z (x i)-qq k z)^2+2*(1-pp k z^2)*∑ i, ∑ j ∈ Iio i, gs (ku k) z (x i)*gs (ku k) z (x j))) (R2 k x) :=
    ((HI.sum univ fun i _ => (((Rke h (x i)).sub (Vke h 0 (by simp) (x i))).sub (Vke h 1 (by simp) (x i))).add (HI.sum (Iio i) fun j _ => J (x j) (x i))).add (Cke h)).cg (fun z => by
      --> x : Cf;  z : Space  ⊢ (long)
      simp only [sIio,Fin.sum_univ_eight,Fin.reduceLT,if_true,if_false,qq,sum_range_succ,sum_range_zero]; ring) rfl
  have N (x : Cf) (z) : 0≤2*(1-pp k z^2)*∑ i, ∑ j ∈ Iio i, gs (ku k) z (x i)*gs (ku k) z (x j) := by have := sub_nonneg.2 (P z); unfold gs; /-> this : 0 ≤ 1 - pp k z ^ 2  ⊢ 0 ≤ 2 * (1 - pp k z ^ 2) * ∑ i, ∑ j < i, rexp (-ku k * ‖x i - z‖ ^ 2) * rexp (-ku k * ‖x j - z‖ ^ 2) -/ positivity
  refine ⟨_,fub I (R2B h) (isq ψ.2) (by unfold pp qq GS gs; fun_prop) (fun x z => mul_nonneg w.le (add_nonneg (sq_nonneg _) (N x z))),fun z _ => ?_⟩
  --> z : Space;  x✝ : 0 < ‖z - ps 0‖
  --> ⊢ … ≤ ∫ (x : Cf), kw k * ((pp k z * ∑ i, gs (ku k) z (x i) - qq k z) ^ 2 + 2 * (1 - pp k z ^ 2) * ∑ i, ∑ j < i, gs (ku k) z (x i) * gs (ku k) z (x j)) * ↑ψ x ^ 2
  rw [← integral_const_mul,kab h]
  --> ⊢ ∫ (a : Cf), kw k * ((pp k z * ∑ i, gs (ku k) z (a i) - qq k z) ^ 2 * ↑ψ a ^ 2) ≤ …
  have g (i : Fin 8) : Bd fun x : Cf => gs (ku k) z (x i) := (gsB u.le z).comp (measurable_pi_apply i)
  have b := ((Bd.const (pp k z)).mul (gsB u.le z).S).sub (.const (qq k z))
  --> b : Bd fun x => pp k z * ∑ i, gs (ku k) z (x i) - qq k z
  refine integral_mono_of_nonneg (.of_forall fun x => by dsimp; positivity) (Bd.int ((Bd.const _).mul (.add (by simpa only [sq] using b.mul b) ((Bd.const _).mul (.sum fun i _ => .sum fun j _ => (g i).mul (g j))))) (isq ψ.2)) (.of_forall fun x => ?_)
  --> x : Cf  ⊢ (fun a => …) x ≤ (fun x => …) x
  dsimp only; /-> ⊢ kw k * (… * ↑ψ x ^ 2) ≤ kw k * ((pp k z * ∑ i, gs (ku k) z (x i) - qq k z) ^ 2 + …) * ↑ψ x ^ 2 -/ linarith [mul_nonneg (mul_nonneg w.le (N x z)) (sq_nonneg (ψ x))]
end
lemma k1e {a b} (p : 0<a) (q : 0<b) (i j) : KI (hd (gh a i)) (hd (gh b j)) (k1 a b i j) := by
  refine (HI.rs fun l c => (HI.rs fun m d => ((HI.rs fun k h => (k3e h (add_pos p (fap l c)) (add_pos q (fap m d)) (ct a (fa l) (ps i) (ps 0)) (ct b (fa m) (ps j) (ps 0))).mul (kw k)).mul (rexp (-(a*fa l/(a+fa l))*ds i 0)*rexp (-(b*fa m/(b+fa m))*ds j 0))).mul (fc m)).mul (fc l)).cg (fun z => ?_) ?_
  --> z : Space  ⊢ (long)
  · symm; rw [rc fun k h => by rw [vze h p,vze h q,sum_mul_sum]]
    simp only [mul_sum]; rw [sum_comm]; refine rc fun _ _ => ?_; rw [sum_comm]; /-> x✝ : x✝¹ < 5  ⊢ (long) -/ exact rc fun _ _ => rc fun _ _ => by ac_rfl
  --> ⊢ ∑ i_1 ∈ range 5, fc i_1 * ∑ i_2 ∈ range 5, fc i_2 * (rexp (-(a * fa i_1 / (a + fa i_1)) * ds i 0) * rexp (-(b * fa i_2 / (b + fa i_2)) * ds j 0) * ∑ i_3 ∈ range nk, kw i_3 * k3 (a + fa i_1) (b + fa i_2) (ku i_3) (‖ct a (fa i_1) (ps i) (ps 0) - ct b (fa i_2) (ps j) (ps 0)‖ ^ 2) (‖ct a (fa i_1) (ps i) (ps 0) - ps 0‖ ^ 2) (‖ct b (fa i_2) (ps j) (ps 0) - ps 0‖ ^ 2) i_3) = k1 a b i j
  · refine rc fun l c => congrArg _ (rc fun m d => congrArg _ ?_)
    --> l : ℕ;  c : l < 5;  m : ℕ;  d : m < 5
    --> ⊢ rexp (-(a * fa l / (a + fa l)) * ds i 0) * rexp (-(b * fa m / (b + fa m)) * ds j 0) * ∑ i_1 ∈ range nk, kw i_1 * k3 (a + fa l) (b + fa m) (ku i_1) (‖ct a (fa l) (ps i) (ps 0) - ct b (fa m) (ps j) (ps 0)‖ ^ 2) (‖ct a (fa l) (ps i) (ps 0) - ps 0‖ ^ 2) (‖ct b (fa m) (ps j) (ps 0) - ps 0‖ ^ 2) i_1 = k2 a b (fa l) (fa m) i j
    have := fap l c; have := fap m d
    --> this✝ : 0 < fa l;  this : 0 < fa m
    simp only [k2]; congr 1; refine rc fun k _ => ?_
    --> k : ℕ;  x✝ : k < nk
    --> ⊢ kw k * k3 (a + fa l) (b + fa m) (ku k) … … … k = kw k * k3 (a + fa l) (b + fa m) (ku k) (a / (a + fa l) * (b / (b + fa m)) * ds i j + ((a / (a + fa l)) ^ 2 - a / (a + fa l) * (b / (b + fa m))) * ds i 0 + ((b / (b + fa m)) ^ 2 - a / (a + fa l) * (b / (b + fa m))) * ds j 0) ((a / (a + fa l)) ^ 2 * ds i 0) ((b / (b + fa m)) ^ 2 * ds j 0) k
    congr 2 <;> simp only [dse] <;> crd
lemma Kee {i j} (a : i<nb) (b : j<nb) : KI (v1 i) (v1 j) (Ke i j) := by
  rw [v1a a,v1a b,Ke]; refine KI.li fun l c => .sy ?_; rw [Keh]; refine KI.li fun k d => ?_
  --> l : ℕ;  c : l < nb;  k : ℕ;  d : k < nb  ⊢ KI (hd (bb l)) (hd (bb k)) (K0 (max k l) (min k l))
  rw [K0,if_neg (by omega)]; rcases le_total k l with e | e
  --> e : k ≤ l  ⊢ KI (hd (bb l)) (hd (bb k)) (k1 (ba (max k l)) (ba (min k l)) (max k l) (min k l))
  · rw [max_eq_right e,min_eq_left e]; /-> ⊢ KI (hd (bb l)) (hd (bb k)) (k1 (ba l) (ba k) l k) -/ exact k1e (f0.1 l c) (f0.1 k d) _ _
  --> e : l ≤ k  ⊢ KI (hd (bb l)) (hd (bb k)) (k1 (ba (max k l)) (ba (min k l)) (max k l) (min k l))
  · rw [max_eq_left e,min_eq_right e]; /-> ⊢ KI (hd (bb l)) (hd (bb k)) (k1 (ba k) (ba l) k l) -/ exact (k1e (f0.1 k d) (f0.1 l c) _ _).sy
lemma Kph : KI ph ph (tr-sg) := by rw [sg,sub_sub_cancel]; /-> ⊢ KI ph ph (∑ i ∈ range 5, fc i * ∑ j ∈ range 5, fc j * k1 (fa i) (fa j) 0 0) -/ exact KI.li fun i a => .sy (KI.li fun j b => k1e (fap i a) (fap j b) 0 0)
lemma RRI {α : Type} [MeasureSpace α] [SigmaFinite (volume : Measure α)] {w : α → ℝ} (i : Integrable w) (y : α → Space) (m : Measurable y) : HI (fun z => ∑ k ∈ range nk, kw k*pp k z^2*∫ x, gs |ku k| z (y x)^2*w x) (∫ x, RR (y x)*w x) := by
  refine (HI.rs fun k h => fub (fun x => Rke h (y x)) ((RkB h).comp m) i (by unfold pp GS gs; fun_prop) fun x z => mul_nonneg (f1 k h).1.le (sq_nonneg _)).cg (fun z => rc fun k h => ?_) ?_
  --> z : Space;  k : ℕ;  h : k < nk  ⊢ ∫ (x : α), kw k * (pp k z * gs (ku k) z (y x)) ^ 2 * w x = …
  · simp only [← integral_const_mul,kab h,mul_pow,mul_assoc]
  --> ⊢ ∑ i ∈ range nk, ∫ (x : α), Rk i (y x) * w x = ∫ (x : α), RR (y x) * w x
  · rw [← (HI.rs fun k h => hi0 (((RkB h).comp m).int i)).2]; simp only [← sum_mul]; /-> ⊢ ∫ (x : α), (∑ i ∈ range nk, Rk i (y x)) * w x = ∫ (x : α), RR (y x) * w x -/ rfl
lemma trI : HI (fun z => ∑ k ∈ range nk, kw k*pp k z^2*ip (vz k z) (vz k z)) tr := by
  refine (RRI (di ph ph) id measurable_id).cg (fun z => rc fun k _ => ?_) ?_
  --> z : Space;  k : ℕ;  x✝ : k < nk
  --> ⊢ kw k * pp k z ^ 2 * ∫ (x : Space), gs |ku k| z (id x) ^ 2 * (↑ph x * ↑ph x) = …
  · rw [ipd]; congr 2; ext x; simp only [vz,ml,id]; /-> x : Space  ⊢ gs |ku k| z x ^ 2 * (↑ph x * ↑ph x) = gs |ku k| z x * ↑ph x * (gs |ku k| z x * ↑ph x) -/ ring
  --> ⊢ ∫ (x : Space), RR (id x) * (↑ph x * ↑ph x) = tr
  · rw [tr,G1e,v1c,v1d,ipd]; /-> ⊢ ∫ (x : Space), RR (id x) * (↑ph x * ↑ph x) = ∫ (x : Space), ↑(ml ⋯ ph) x * ↑ph x -/ simp only [ml,id,mul_assoc]
lemma gRI (ψ) : HI (fun z => ∑ k ∈ range nk, kw k*pp k z^2*gm univ ψ (ml (gB k z) (vz k z)) ph) (gm univ ψ (ml RB ph) ph) := by
  refine (HI.sum univ fun i _ => RRI (di ψ (E i ph ph ψ)) (fun x => x i) (measurable_pi_apply i)).cg (fun z => ?_) ?_
  --> z : Space
  --> ⊢ ∑ i, ∑ k ∈ range nk, kw k * pp k z ^ 2 * ∫ (x : Cf), gs |ku k| z (x i) ^ 2 * (↑ψ x * ↑((E i ph ph) ψ) x) = …
  · rw [sum_comm]; refine rc fun k _ => ?_; rw [← mul_sum,gm,G]; lin; congr 1; refine sum_congr rfl fun i _ => ?_
    --> k : ℕ;  x✝¹ : k < nk;  i : Fin 8;  x✝ : i ∈ univ
    --> ⊢ ∫ (x : Cf), gs |ku k| z (x i) ^ 2 * (↑ψ x * ↑((E i ph ph) ψ) x) = (ip ψ) ((E i (ml ⋯ (vz k z)) ph) ψ)
    rw [ipd]; congr 1; ext x; simp only [Ed,vz,ml]; /-> x : Cf  ⊢ gs |ku k| z (x i) ^ 2 * (↑ψ x * (↑ph (x i) * ∫ (y : Space), ↑ph y * ↑ψ (update x i y))) = ↑ψ x * (gs |ku k| z (x i) * (gs |ku k| z (x i) * ↑ph (x i)) * ∫ (y : Space), ↑ph y * ↑ψ (update x i y)) -/ ring
  --> ⊢ ∑ i, ∫ (x : Cf), RR (x i) * (↑ψ x * ↑((E i ph ph) ψ) x) = gm univ ψ (ml ⋯ ph) ph
  · rw [gm,G]; lin; refine sum_congr rfl fun i _ => ?_
    --> i : Fin 8;  x✝ : i ∈ univ
    --> ⊢ ∫ (x : Cf), RR (x i) * (↑ψ x * ↑((E i ph ph) ψ) x) = (ip ψ) ((E i (ml ⋯ ph) ph) ψ)
    rw [ipd]; congr 1; ext x; simp only [Ed,ml]; /-> x : Cf  ⊢ RR (x i) * (↑ψ x * (↑ph (x i) * ∫ (y : Space), ↑ph y * ↑ψ (update x i y))) = ↑ψ x * (RR (x i) * ↑ph (x i) * ∫ (y : Space), ↑ph y * ↑ψ (update x i y)) -/ ring
lemma spl (v f : Pf.D1) : ip v f*ip v f ≤ (1+par 1)*∑ i ∈ range nb, ∑ j ∈ range nb, (ip v (v1 i)*ip v (v1 j))*(ip (v1 i) f*ip (v1 j) f)+(1+1/par 1)*(ip v v-∑ i ∈ range nb, ip v (v1 i)*ip v (v1 i))*(ip f f-∑ i ∈ range nb, ip (v1 i) f*ip (v1 i) f) := by
  have e : ∑ i ∈ range nb, ∑ j ∈ range nb, (ip v (v1 i)*ip v (v1 j))*(ip (v1 i) f*ip (v1 j) f) = (∑ i ∈ range nb, ip v (v1 i)*ip (v1 i) f)^2 := by rw [sq,sum_mul_sum]; /-> ⊢ … = ∑ i ∈ range nb, ∑ j ∈ range nb, (ip v) (v1 i) * (ip (v1 i)) f * ((ip v) (v1 j) * (ip (v1 j)) f) -/ exact rc fun _ _ => rc fun _ _ => by ring
  have c := cs0 (a:=ip v v-∑ i ∈ range nb, ip v (v1 i)*ip v (v1 i)) (b:=ip v f-∑ i ∈ range nb, ip v (v1 i)*ip (v1 i) f) (c:=ip f f-∑ i ∈ range nb, ip (v1 i) f*ip (v1 i) f) fun t => by
    --> t : ℝ  ⊢ 0 ≤ … * t ^ 2 + 2 * ((ip v) f - ∑ i ∈ range nb, (ip v) (v1 i) * (ip (v1 i)) f) * t + …
    have := (ipp _).trans (bes0 P1' (t • v+f)); lin at this
    --> this : 0 ≤ t * (t * (ip v) v + (ip f) v) + (t * (ip v) f + (ip f) f) - ∑ x ∈ range nb, (t * (ip (v1 x)) v + (ip (v1 x)) f) * (t * (ip (v1 x)) v + (ip (v1 x)) f)
    simp only [show ∀ a b : ℝ, (t*a+b)*(t*a+b)=t^2*(a*a)+2*t*(a*b)+b*b from fun _ _ => by ring,sum_add_distrib,← mul_sum,ipc (v1 _) v,ipc f v] at this; /-> this : 0 ≤ t * (t * (ip v) v + (ip v) f) + (t * (ip v) f + (ip f) f) - (t ^ 2 * ∑ i ∈ range nb, (ip v) (v1 i) * (ip v) (v1 i) + 2 * t * ∑ i ∈ range nb, (ip v) (v1 i) * (ip (v1 i)) f + ∑ x ∈ range nb, (ip (v1 x)) f * (ip (v1 x)) f) -/ linarith
  --> c : ((ip v) f - ∑ i ∈ range nb, (ip v) (v1 i) * (ip (v1 i)) f) ^ 2 ≤ ((ip v) v - ∑ i ∈ range nb, (ip v) (v1 i) * (ip v) (v1 i)) * ((ip f) f - ∑ i ∈ range nb, (ip (v1 i)) f * (ip (v1 i)) f)
  rw [e]; generalize ∑ i ∈ range nb, ip v (v1 i)*ip (v1 i) f=b at *
  --> b : ℝ
  --> e : ∑ i ∈ range nb, ∑ j ∈ range nb, (ip v) (v1 i) * (ip v) (v1 j) * ((ip (v1 i)) f * (ip (v1 j)) f) = b ^ 2
  --> c : ((ip v) f - b) ^ 2 ≤ …  ⊢ (ip v) f * (ip v) f ≤ (1 + par 1) * b ^ 2 + …
  have p := parp 1
  --> p : 0 < par 1
  rw [mul_assoc]; grw [← c]; field_simp; /-> ⊢ (ip v) f ^ 2 * par 1 ≤ par 1 * (1 + par 1) * b ^ 2 + (par 1 + 1) * ((ip v) f - b) ^ 2 -/ nlinarith [sq_nonneg (par 1*b-(ip v f-b))]
section
variable {ψ : D Cf} (h : ContDiff ℝ (⊤:ℕ∞) ψ.1) (k : HasCompactSupport ψ.1) (n : ip ψ ψ=1)
def sF (i : Fin 8) (r : Fin 7 → Space) : H1 := ⟨_,slH h k (ins i r) i⟩
lemma sE (i u v) : HI (fun r => ip u (hd (sF h k i r))*ip v (hd (sF h k i r))) (ip ψ (E i u v ψ)) := Erep i u v ψ ψ
lemma gme (s u v) : ∑ i ∈ s, ip ψ (E i u v ψ)=gm s ψ u v := by rw [gm,G]; /-> ⊢ ∑ i ∈ s, (ip ψ) ((E i u v) ψ) = (ip ψ) ((∑ i ∈ s, E i u v) ψ) -/ lin
lemma scm (s : Finset (Fin 8)) (m) (f : Fin 8 → ℕ → ℝ) : ∑ i ∈ s, ∑ j ∈ range m, f i j=∑ j ∈ range m, ∑ i ∈ s, f i j := sum_comm
def AE (ψ : D Cf) (i : Fin 8) := 0.499984*TK ψ i-∫ x, WW (x i)*ψ x^2
def XK (s : Finset (Fin 8)) (ψ : D Cf) := ∑ i ∈ range nb, ∑ j ∈ range nb, Ke i j*gm s ψ (v1 i) (v1 j)
def XN (s : Finset (Fin 8)) (ψ : D Cf) := ∑ i ∈ range nb, gm s ψ (v1 i) (v1 i)
include h k n
lemma sN (i) : HI (fun r => ip (hd (sF h k i r)) (hd (sF h k i r))) 1 := ((hip ψ ψ).sl i).cg (fun _ => rfl) n
lemma splN (v) : gm univ ψ v v ≤ (1+par 1)*∑ i ∈ range nb, ∑ j ∈ range nb, (ip v (v1 i)*ip v (v1 j))*gm univ ψ (v1 i) (v1 j)+(1+1/par 1)*(ip v v-∑ i ∈ range nb, ip v (v1 i)*ip v (v1 i))*(8-XN univ ψ) := by
  have := sum_le_sum (s:=univ) fun l _ => (sE h k l v v).le (((HI.rs fun i _ => HI.rs fun j _ => (sE h k l (v1 i) (v1 j)).mul (ip v (v1 i)*ip v (v1 j))).mul _).add (((sN h k n l).sub (HI.rs fun i _ => sE h k l (v1 i) (v1 i))).mul _)) fun r => spl v _
  --> this : ∑ i, (ip ψ) ((E i v v) ψ) ≤ ∑ i, ((1 + par 1) * ∑ i_1 ∈ range nb, ∑ i_2 ∈ range nb, (ip v) (v1 i_1) * (ip v) (v1 i_2) * (ip ψ) ((E i (v1 i_1) (v1 i_2)) ψ) + (1 + 1 / par 1) * ((ip v) v - ∑ i ∈ range nb, (ip v) (v1 i) * (ip v) (v1 i)) * (1 - ∑ i_1 ∈ range nb, (ip ψ) ((E i (v1 i_1) (v1 i_1)) ψ)))
  simpa only [sum_add_distrib,sum_sub_distrib,← mul_sum,scm,gme,sum_const,card_univ,Fintype.card_fin,nsmul_eq_mul,Nat.cast_ofNat,mul_one,XN] using this
lemma oneN {s} (a : An s ψ) {μ : ℝ} (p : 0≤μ) : 2*par 0*(1+par 1)*XK s ψ-ka*XN s ψ ≤ ∑ i ∈ s, AE ψ i+μ*s.card+par 0^2*sg*(2/par 2)*gm s ψ ph ph+2*par 0*gm s ψ (ml RB ph) ph+∑ k ∈ range M, max (dv k-μ) 0 := by
  have A (l) : HI (fun r => aa (sF h k l r) (sF h k l r)) (AE ψ l) := (((slT h k l).mul 0.499984).sub ((hi0 ((WB.comp (measurable_pi_apply l)).int (isq ψ.2))).sl l)).cg (fun r => by
    --> l : Fin 8;  r : Fin 7 → Space
    --> ⊢ (0.499984 * T fun y => ↑ψ (update (ins l r) l y)) - ∫ (y : Space), WW (update (ins l r) l y l) * ↑ψ (update (ins l r) l y) ^ 2 = (aa (sF h k l r)) (sF h k l r)
    have := (((hT (sF h k l r).2).mul 0.499984).sub (hi0 (WB.int (isq (sF h k l r).2.2.1)))).2
    --> this : ∫ (x : Space), (fun x => 0.499984 * ∑ d, pd d (↑(sF h k l r)) x ^ 2 - WW x * ↑(sF h k l r) x ^ 2) x = 0.499984 * T ↑(sF h k l r) - ∫ (x : Space), WW x * ↑(sF h k l r) x ^ 2
    rw [← (aah _ _).2]; simpa only [sF,update_self,sq,mul_assoc] using this.symm) rfl
  have e := sE h k
  --> e : ∀ (i : Fin 8) (u v : ↥(D Space)), HI (fun r => (ip u) (hd (sF h k i r)) * (ip v) (hd (sF h k i r))) ((ip ψ) ((E i u v) ψ))
  have := sum_le_sum (s:=s) fun l _ => (((HI.rs (n:=nb) fun i _ => HI.rs (n:=nb) fun j _ => (e l (v1 i) (v1 j)).mul (Ke i j)).mul (2*par 0*(1+par 1))).sub ((HI.rs (n:=nb) fun i _ => e l (v1 i) (v1 i)).mul ka)).le (((((A l).add ((sN h k n l).mul μ)).add ((e l ph ph).mul (par 0^2*sg*(2/par 2)))).add ((e l (ml RB ph) ph).mul (2*par 0))).add (HI.rs (n:=M) fun i _ => (e l (v2 i) (v2 i)).mul (max (dv i-μ) 0))) fun r => le_trans (le_of_eq (by unfold qf; congr 2; exact rc fun _ _ => rc fun _ _ => by ring)) (one (sF h k l r) p)
  --> this : ∑ i ∈ s, (2 * par 0 * (1 + par 1) * ∑ i_1 ∈ range nb, ∑ i_2 ∈ range nb, Ke i_1 i_2 * (ip ψ) ((E i (v1 i_1) (v1 i_2)) ψ) - ka * ∑ i_1 ∈ range nb, (ip ψ) ((E i (v1 i_1) (v1 i_1)) ψ)) ≤ ∑ i ∈ s, (AE ψ i + μ * 1 + par 0 ^ 2 * sg * (2 / par 2) * (ip ψ) ((E i ph ph) ψ) + 2 * par 0 * (ip ψ) ((E i (ml ⋯ ph) ph) ψ) + ∑ i_1 ∈ range M, max (dv i_1 - μ) 0 * (ip ψ) ((E i (v2 i_1) (v2 i_1)) ψ))
  simp only [sum_add_distrib,sum_sub_distrib,← mul_sum,scm,gme,sum_const,nsmul_eq_mul,mul_one] at this
  --> this : 2 * par 0 * (1 + par 1) * ∑ x ∈ range nb, ∑ x_1 ∈ range nb, Ke x x_1 * gm s ψ (v1 x) (v1 x_1) - ka * ∑ x ∈ range nb, gm s ψ (v1 x) (v1 x) ≤ ∑ x ∈ s, AE ψ x + ↑(#s) * μ + par 0 ^ 2 * sg * (2 / par 2) * gm s ψ ph ph + 2 * par 0 * gm s ψ (ml ⋯ ph) ph + ∑ x ∈ range M, max (dv x - μ) 0 * gm s ψ (v2 x) (v2 x)
  have b := sum_le_sum (s:=range M) fun i m => mul_le_of_le_one_right (le_max_right (dv i-μ) 0) (occ a n (v2 i) (by
    --> i : ℕ;  m : i ∈ range M  ⊢ (ip (v2 i)) (v2 i) ≤ 1
    have := fP.2.2.1 fun j => if j=i then 1 else 0
    --> this : 0 ≤ ∑ i_1 ∈ range M, ∑ j ∈ range M, (if i_1 = i then 1 else 0) * (fun i j => de i j - G2 i j) i_1 j * if j = i then 1 else 0
    simpa [mem_range.1 m,dee,G2e] using this)).2
  --> b : ∑ i ∈ range M, max (dv i - μ) 0 * gm s ψ (v2 i) (v2 i) ≤ ∑ i ∈ range M, max (dv i - μ) 0
  unfold XK XN; /-> ⊢ 2 * par 0 * (1 + par 1) * ∑ i ∈ range nb, ∑ j ∈ range nb, Ke i j * gm s ψ (v1 i) (v1 j) - ka * ∑ i ∈ range nb, gm s ψ (v1 i) (v1 i) ≤ … -/ linarith
lemma twoN {s} (a : An s ψ) (b : An sᶜ ψ) : 2*par 0*gm univ ψ (ml RB ph) ph-2*par 0*(1+par 1)*XK univ ψ-ka*(8-XN univ ψ)-par 0^2*sg*(2+par 2+2/par 2*(2-gm univ ψ ph ph)) ≤ ∑ l ∈ range nk, ∫ x, R2 l x*ψ x^2 := by
  choose! F f g using fun l (m : l<nk) => sqI m ψ
  --> F : ℕ → Space → ℝ;  f : ∀ l < nk, HI (F l) (∫ (x : Cf), R2 l x * ↑ψ x ^ 2)
  --> g : ∀ l < nk, ∀ (z : Space), 0 < ‖z - ps 0‖ → kw l * ∫ (x : Cf), (pp l z * ∑ i, gs |ku l| z (x i) - qq l z) ^ 2 * ↑ψ x ^ 2 ≤ F l z
  have I := ((((gRI ψ).mul (2*par 0)).sub ((HI.rs fun i p => HI.rs fun j q => HI.mul (Kee p q) (gm univ ψ (v1 i) (v1 j))).mul (2*par 0*(1+par 1)))).sub ((trI.sub (HI.rs fun i p => Kee p p)).mul (2*par 0*(1+1/par 1)*(8-XN univ ψ)))).sub ((trI.sub Kph).mul (par 0^2*(2+par 2+2/par 2*(2-gm univ ψ ph ph))))
  refine le_trans (le_of_eq ?_) (I.ale (HI.rs f) ?_)
  --> ⊢ … = 2 * par 0 * gm univ ψ (ml ⋯ ph) ph - 2 * par 0 * (1 + par 1) * ∑ i ∈ range nb, ∑ i_1 ∈ range nb, gm univ ψ (v1 i) (v1 i_1) * Ke i i_1 - 2 * par 0 * (1 + 1 / par 1) * (8 - XN univ ψ) * (tr - ∑ i ∈ range nb, Ke i i) - par 0 ^ 2 * (2 + par 2 + 2 / par 2 * (2 - gm univ ψ ph ph)) * (tr - (tr - sg))
  · simp only [XK,ka,mul_comm (Ke _ _)]; /-> ⊢ 2 * par 0 * gm univ ψ (ml ⋯ ph) ph - 2 * par 0 * (1 + par 1) * ∑ x ∈ range nb, ∑ x_1 ∈ range nb, gm univ ψ (v1 x) (v1 x_1) * Ke x x_1 - 2 * par 0 * (1 + 1 / par 1) * (tr - ∑ i ∈ range nb, Ke i i) * (8 - XN univ ψ) - … = … -/ ring
  filter_upwards [Measure.ae_ne volume (ps 0)] with z p
  --> z : Space;  p : z ≠ ps 0  ⊢ (long)
  simp only [mul_sum (range nk),sum_comm (s:=range nb) (t:=range nk),← sum_sub_distrib (s:=range nk)]
  refine sum_le_sum fun l m => ?_; rw [mem_range] at m
  --> l : ℕ;  m : l < nk  ⊢ (long)
  refine le_trans ?_ (g l m z (norm_sub_pos_iff.2 p))
  have w := (f1 l m).1; have s0 := parp 0
  --> w : 0 < kw l;  s0 : 0 < par 0  ⊢ (long)
  have u := uncert (gB l z) (pp l z) (qq l z) (par 0) ph ψ
  --> u : pp l z ^ 2 * (2 * par 0 * (gm univ ψ (ml ⋯ (ml ⋯ ph)) ph - gm univ ψ (ml ⋯ ph) (ml ⋯ ph)) - par 0 ^ 2 * (ip (Ao univ (ml ⋯ ph) ph ψ)) (Ao univ (ml ⋯ ph) ph ψ)) ≤ ∫ (x : Cf), (pp l z * ∑ i, gs |ku l| z (x i) - qq l z) ^ 2 * ↑ψ x ^ 2
  --> ⊢ (long)
  rw [show ml (gB l z) ph=vz l z from rfl] at u
  --> u : pp l z ^ 2 * (2 * par 0 * (gm univ ψ (ml ⋯ (vz l z)) ph - gm univ ψ (vz l z) (vz l z)) - par 0 ^ 2 * (ip (Ao univ (vz l z) ph ψ)) (Ao univ (vz l z) ph ψ)) ≤ …
  --> ⊢ (long)
  grw [← u,rot2 a b n (vz l z) ph1 (parp 2),splN h k n (vz l z)]
  simp only [mul_comm (gm univ ψ (v1 _) (v1 _)),mul_assoc (kw l*pp l z^2),← mul_sum]; apply le_of_eq; ring
end
lemma nuc : nuclei=[(7,ps 0),(2,ps 1)] := by
  unfold nuclei; /-> ⊢ [(7, !₂[0, 0, -0.639]), (2, !₂[0, 0, 2.235])] = [(7, ps 0), (2, ps 1)] -/ congr 2 <;> [skip; congr 1] <;> ext i <;> fin_cases i <;> simp [ps,Numerics.pos]
lemma dnu : ‖ps 0-ps 1‖=2.874 := by
  rw [← sq_eq_sq₀ (norm_nonneg _) (by norm_num),nsq]; /-> ⊢ ∑ d, ((ps 0).ofLp d - (ps 1).ofLp d) ^ 2 = 2.874 ^ 2 -/ norm_num [Fin.sum_univ_three,ps,Numerics.pos]
lemma ene {ψ} (s : states.IsState ψ) : states.energy ψ = ∑ i, (1/2*TK ψ i+(∑ j ∈ Iio i, ∫ x, 1/‖x i-x j‖*ψ x^2)-7*(∫ x, 1/‖x i-ps 0‖*ψ x^2)-2*(∫ x, 1/‖x i-ps 1‖*ψ x^2))+14/2.874*1 := by
  obtain ⟨h,k,_,n⟩ := s
  --> h : ContDiff ℝ (↑⊤) ψ;  k : HasCompactSupport ψ;  left✝ : states.Allowed ψ
  --> n : ∫ (x : Fin 8 → Space), ψ x ^ 2 = 1
  have c (i l) := hi0 (coulI h k i (fun _ => ps l) measurable_const fun _ _ => rfl)
  --> c : ∀ (i : Fin 8) (l : ℕ), HI (fun x => 1 / ‖x i - ps l‖ * ψ x ^ 2) (∫ (x : Cf), 1 / ‖x i - ps l‖ * ψ x ^ 2)
  refine (((HI.sum univ fun i _ => ((((hTK (Hcs h k) i).mul (1/2)).add (HI.sum (Iio i) fun j m => hi0 (coulI h k i (fun x => x j) (measurable_pi_apply j) fun x y => update_of_ne (mem_Iio.1 m).ne _ _))).sub ((c i 0).mul 7)).sub ((c i 1).mul 2)).add (HI.mul ⟨isq (Hcs h k).2.1,n⟩ (14/2.874))).cg (fun x => ?_) rfl).2
  --> x : Cf
  --> ⊢ ∑ i, (1 / 2 * ∑ d, (fderiv ℝ ψ x) (Pi.single i (ev d)) ^ 2 + ∑ i_1 < i, 1 / ‖x i - x i_1‖ * ψ x ^ 2 - 7 * (1 / ‖x i - ps 0‖ * ψ x ^ 2) - 2 * (1 / ‖x i - ps 1‖ * ψ x ^ 2)) + 14 / 2.874 * ψ x ^ 2 = kinetic states.mass ψ x + states.potential x * ψ x ^ 2
  simp only [states,Particles.restrict,molecule,kinetic,coulomb,nuc,nuclearRepulsion,List.map,List.sum_cons,List.sum_nil,dnu,sum_add_distrib,sum_sub_distrib,div_eq_mul_inv,← mul_sum,← sum_mul,ev]; ring
lemma lower {f} (s : states.IsState f) : -61.046973 ≤ states.energy f := by
  rw [ene s]; obtain ⟨h,k,⟨p,_⟩,n'⟩ := s
  --> h : ContDiff ℝ (↑⊤) f;  k : HasCompactSupport f;  n' : ∫ (x : Fin 8 → Space), f x ^ 2 = 1
  --> p : (molecule 8 5 nuclei).Allowed f
  --> right✝ : PureSpin 5 f ∧ HasAxialMomentum 0 f ∧ HasSign (fun r => !₂[r.ofLp 0, -r.ofLp 1, r.ofLp 2]) 1 f
  --> ⊢ -61.046973 ≤ ∑ i, (((1 / 2 * TK f i + ∑ j < i, ∫ (x : Fin 8 → Space), 1 / ‖x i - x j‖ * f x ^ 2) - 7 * ∫ (x : Fin 8 → Space), 1 / ‖x i - ps 0‖ * f x ^ 2) - 2 * ∫ (x : Fin 8 → Space), 1 / ‖x i - ps 1‖ * f x ^ 2) + 14 / 2.874 * 1
  lift f to D Cf using (Hcs h k).2.1
  --> f : ↥(D Cf);  h : ContDiff ℝ ↑⊤ ↑f;  k : HasCompactSupport ↑f
  --> n' : ∫ (x : Fin 8 → Space), ↑f x ^ 2 = 1;  p : (molecule 8 5 nuclei).Allowed ↑f
  --> right✝ : PureSpin 5 ↑f ∧ HasAxialMomentum 0 ↑f ∧ HasSign (fun r => !₂[r.ofLp 0, -r.ofLp 1, r.ofLp 2]) 1 ↑f
  --> ⊢ -61.046973 ≤ ∑ i, (((1 / 2 * TK (↑f) i + ∑ j < i, ∫ (x : Fin 8 → Space), 1 / ‖x i - x j‖ * ↑f x ^ 2) - 7 * ∫ (x : Fin 8 → Space), 1 / ‖x i - ps 0‖ * ↑f x ^ 2) - 2 * ∫ (x : Fin 8 → Space), 1 / ‖x i - ps 1‖ * ↑f x ^ 2) + 14 / 2.874 * 1
  have n : ip f f=1 := by simpa only [ipd,sq] using n'
  have N : HI _ _ := ⟨isq f.2,n'⟩
  --> N : HI (fun x => ↑f x ^ 2) 1
  let s : Finset (Fin 8) := {i | i.val<5}
  have a : An s f := fun i a j b c => p i j c (by simp [s] at a b; /-> i j : Fin 8;  c : i ≠ j;  a : ↑i < 5;  b : ↑j < 5  ⊢ ↑i < 5 ↔ ↑j < 5 -/ omega)
  have b : An sᶜ f := fun i a j b c => p i j c (by simp [s] at a b; /-> i j : Fin 8;  c : i ≠ j;  a : 5 ≤ ↑i;  b : 5 ≤ ↑j  ⊢ ↑i < 5 ↔ ↑j < 5 -/ omega)
  have o1 := oneN h k n a (parp 3).le; have o2 := oneN h k n b (parp 4).le; have t := twoN h k n a b
  --> o1 : 2 * par 0 * (1 + par 1) * XK s f - ka * XN s f ≤ ∑ i ∈ s, AE f i + par 3 * ↑(#s) + par 0 ^ 2 * sg * (2 / par 2) * gm s f ph ph + 2 * par 0 * gm s f (ml ⋯ ph) ph + ∑ k ∈ range M, max (dv k - par 3) 0
  --> o2 : 2 * par 0 * (1 + par 1) * XK sᶜ f - ka * XN sᶜ f ≤ ∑ i ∈ sᶜ, AE f i + par 4 * ↑(#sᶜ) + par 0 ^ 2 * sg * (2 / par 2) * gm sᶜ f ph ph + 2 * par 0 * gm sᶜ f (ml ⋯ ph) ph + ∑ k ∈ range M, max (dv k - par 4) 0
  --> t : 2 * par 0 * gm univ f (ml ⋯ ph) ph - 2 * par 0 * (1 + par 1) * XK univ f - ka * (8 - XN univ f) - par 0 ^ 2 * sg * (2 + par 2 + 2 / par 2 * (2 - gm univ f ph ph)) ≤ ∑ l ∈ range nk, ∫ (x : Cf), R2 l x * ↑f x ^ 2
  have g (u v) : gm univ f u v=gm s f u v+gm sᶜ f u v := by rw [gm,Gsplit s,map_add]
  rw [show XK univ f=XK s f+XK sᶜ f by simp only [XK,g,mul_add,sum_add_distrib],show XN univ f=XN s f+XN sᶜ f by simp only [XN,g,sum_add_distrib],g,g] at t
  --> t : 2 * par 0 * (gm s f (ml ⋯ ph) ph + gm sᶜ f (ml ⋯ ph) ph) - 2 * par 0 * (1 + par 1) * (XK s f + XK sᶜ f) - ka * (8 - (XN s f + XN sᶜ f)) - par 0 ^ 2 * sg * (2 + par 2 + 2 / par 2 * (2 - (gm s f ph ph + gm sᶜ f ph ph))) ≤ …
  rw [show s.card=5 by decide] at o1; rw [show sᶜ.card=3 by decide] at o2
  --> o1 : … ≤ ∑ i ∈ s, AE f i + par 3 * ↑5 + … + 2 * par 0 * gm s f (ml ⋯ ph) ph + ∑ k ∈ range M, max (dv k - par 3) 0
  --> o2 : … ≤ ∑ i ∈ sᶜ, AE f i + par 4 * ↑3 + … + 2 * par 0 * gm sᶜ f (ml ⋯ ph) ph + ∑ k ∈ range M, max (dv k - par 4) 0
  have L : -61.046972 ≤ 14/2.874-cst+8*rho 0+∑ i, AE f i+∑ l ∈ range nk, ∫ x, R2 l x*f x^2 := by
    rw [← sum_add_sum_compl s]; push_cast at o1 o2; /-> o1 : … ≤ ∑ i ∈ s, AE f i + par 3 * 5 + … + 2 * par 0 * gm s f (ml ⋯ ph) ph + ∑ k ∈ range M, max (dv k - par 3) 0;  o2 : … ≤ ∑ i ∈ sᶜ, AE f i + par 4 * 3 + … + 2 * par 0 * gm sᶜ f (ml ⋯ ph) ph + ∑ k ∈ range M, max (dv k - par 4) 0  ⊢ -61.046972 ≤ 14 / 2.874 - cst + 8 * rho 0 + (∑ i ∈ s, AE f i + ∑ i ∈ sᶜ, AE f i) + … -/ linear_combination o1+o2+t+fL
  clear o1 o2 t g
  have I {W : Cf → ℝ} (b : Bd W) := hi0 (b.int (isq f.2))
  --> I : ∀ {W : Cf → ℝ}, Bd W → HI (fun x => W x * ↑f x ^ 2) (∫ (x : Cf), W x * ↑f x ^ 2)
  let U (l : ℕ) (y : Space) := GS (nw l) (wc l) (wa l) (ps l) y+∑ k ∈ range nk, Vk k l y
  have UI (l) (c : l<2) (i : Fin 8) := I (W:=fun x => U l (x i)) (((GSB (f0.2.2.1 l c) _ _).add (.rs fun _ h => VkB h l c)).comp (measurable_pi_apply i))
  --> UI : ∀ l < 2, ∀ (i : Fin 8), HI (fun x => U l (x i) * ↑f x ^ 2) (∫ (x : Cf), U l (x i) * ↑f x ^ 2)
  have I0 (i : Fin 8) := ((UI 0 (by simp) i).sub (N.mul (rho 0))).sub (I (RB.comp (measurable_pi_apply i)))
  --> I0 : ∀ (i : Fin 8), HI (fun x => U 0 (x i) * ↑f x ^ 2 - rho 0 * ↑f x ^ 2 - RR (x i) * ↑f x ^ 2) ((∫ (x : Cf), U 0 (x i) * ↑f x ^ 2) - rho 0 * 1 - ∫ (x : Cf), RR (x i) * ↑f x ^ 2)
  have JI (i j) := I (Bd.rs fun _ h => JkB h i j)
  --> JI : ∀ (i j : Fin 8), HI (fun x => (∑ i_1 ∈ range nk, Jk i_1 (x j) (x i)) * ↑f x ^ 2) (∫ (x : Cf), (∑ i_1 ∈ range nk, Jk i_1 (x j) (x i)) * ↑f x ^ 2)
  have P (l) (c : l<2) := (Ps.sum fun j k => Ps.one (c:=wc l j) (f0.2.2.1 l c j k)).add (Ps.sum (n:=nk) fun k h => Ps.sum (n:=np k) fun i a => Ps.sum (n:=nq k l) fun j b => Ps.one (c:=2*vc k l i j) (a:=va k l i j) (by obtain ⟨_,u,p,q,_⟩ := f1 k h; have := p i a; have := q l c j b; unfold va; /-> l : ℕ;  c : l < 2;  k : ℕ;  h : k < nk;  i : ℕ;  a : i < np k;  j : ℕ;  b : j < nq k l;  left✝ : 0 < kw k;  u : 0 < ku k;  p : ∀ i < np k, 0 ≤ pa k i;  q : ∀ l < 2, ∀ i < nq k l, 0 < qa k l i;  right✝ : nq k 1 = 0 ∨ ∀ i < np k, pa k i = 0;  this✝ : 0 ≤ pa k i;  this : 0 < qa k l j  ⊢ 0 ≤ (pa k i + qa k l j) * ku k / (pa k i + qa k l j + ku k) -/ positivity))
  --> P : ∀ l < 2, Ps fun f => ∑ i ∈ range (nw l), f (wc l i) (wa l i) + ∑ i ∈ range nk, ∑ i_1 ∈ range (np i), ∑ i_2 ∈ range (nq i l), f (2 * vc i l i_1 i_2) (va i l i_1 i_2)
  have c0 := sum_nonneg (s:=univ) fun i _ => coulB h k i (fun _ => ps 0) measurable_const (fun _ _ => rfl) (a:= -7.0) (d:=0.000002) (W:=fun x => U 0 (x i)-rho 0-RR (x i)) (by norm_num) ((I0 i).cg (fun _ => by ring) rfl) fun x q => by
    --> i : Fin 8;  x✝ : i ∈ univ;  x : Cf;  q : 0 < ‖x i - ps 0‖
    --> ⊢ 0 ≤ U 0 (x i) - rho 0 - RR (x i) + (-7.0 / ‖x i - ps 0‖ + 2e-6 / ‖x i - ps 0‖ ^ 2)
    have := (((P 0 (by simp)).add (Ps.one (c:= -rho 0) le_rfl)).add (Ps.sum fun k h => Ps.sum fun i a => Ps.sum fun j b => Ps.one (c:= -hc k i j) (hap h a b))).rad 300000 (-7.0) 0.000002 (by norm_num) fr21 _ _ q
    simp only [neg_mul,sum_neg_distrib,gz] at this; simp only [U,RR,Vk,GS]; linarith only [this]
  --> c0 : 0 ≤ ∑ i, ((((∫ (x : Cf), U 0 (x i) * ↑f x ^ 2) - rho 0 * 1 - ∫ (x : Cf), RR (x i) * ↑f x ^ 2) + -7.0 * ∫ (x : Cf), 1 / ‖x i - ps 0‖ * ↑f x ^ 2) + 4 * 2e-6 * TK (↑f) i)
  have c1 := sum_nonneg (s:=univ) fun i _ => coulB h k i (fun _ => ps 1) measurable_const (fun _ _ => rfl) (a:= -2.0) (d:=0.000002) (by norm_num) (UI 1 (by simp) i) fun x q => (P 1 (by simp)).rad 300000 (-2.0) 0.000002 (by norm_num) fr23 _ _ q
  --> c1 : 0 ≤ ∑ i, (((∫ (x : Cf), U 1 (x i) * ↑f x ^ 2) + -2.0 * ∫ (x : Cf), 1 / ‖x i - ps 1‖ * ↑f x ^ 2) + 4 * 2e-6 * TK (↑f) i)
  have c2 := sum_nonneg (s:=univ) fun i _ => sum_nonneg (s:=Iio i) fun j m => coulB h k i (fun x => x j) (measurable_pi_apply j) (fun x y => update_of_ne (mem_Iio.1 m).ne _ _) (a:=1.0) (d:=0.0) (W:=fun x => 1e-9-∑ k ∈ range nk, Jk k (x j) (x i)) (by norm_num) (((N.mul 1e-9).sub (JI i j)).cg (fun _ => by ring) rfl) fun x q => by
    --> i : Fin 8;  x✝ : i ∈ univ;  j : Fin 8;  m : j ∈ Iio i;  x : Cf;  q : 0 < ‖x i - x j‖
    --> ⊢ 0 ≤ 1e-9 - ∑ k ∈ range nk, Jk k (x j) (x i) + (1.0 / ‖x i - x j‖ + 0.0 / ‖x i - x j‖ ^ 2)
    have := ((Ps.one (c:=1e-9) le_rfl).add (Ps.sum fun k h => Ps.one (c:= -2*kw k*vol (2*ku k)) (half_pos (f1 k h).2.1).le)).rad 1000000 1.0 0.0 (by norm_num) fr2 _ _ q
    --> this : 0 ≤ (fun c a => c * gs a (x j) (x i)) 1e-9 0 + ∑ i_1 ∈ range nk, (fun c a => c * gs a (x j) (x i)) (-2 * kw i_1 * vol (2 * ku i_1)) (ku i_1 / 2) + (1.0 / ‖x i - x j‖ + 0.0 / ‖x i - x j‖ ^ 2)
    simp only [neg_mul,sum_neg_distrib,gz] at this; simp only [Jk]; /-> this : 0 ≤ 1e-9 * 1 + -∑ x_1 ∈ range nk, 2 * kw x_1 * vol (2 * ku x_1) * gs (ku x_1 / 2) (x j) (x i) + …  ⊢ 0 ≤ 1e-9 - ∑ k ∈ range nk, 2 * kw k * vol (2 * ku k) * gs (ku k / 2) (x j) (x i) + … -/ linarith only [this]
  --> c2 : 0 ≤ ∑ i, ∑ i_1 < i, (((1e-9 * 1 - ∫ (x : Cf), (∑ i_2 ∈ range nk, Jk i_2 (x i_1) (x i)) * ↑f x ^ 2) + 1.0 * ∫ (x : Cf), 1 / ‖x i - x i_1‖ * ↑f x ^ 2) + 4 * 0.0 * TK (↑f) i)
  have e := (((HI.sum univ fun i _ => (I0 i).add (UI 1 (by simp) i)).add (HI.rs fun _ h => I (R2B h))).add (N.mul (8*rho 0-cst))).le (HI.sum univ fun i _ => (I (WB.comp (measurable_pi_apply i))).add (HI.sum (Iio i) fun j _ => JI i j)) fun x => by
    --> x : Cf
    --> ⊢ ∑ i, (U 0 (x i) * ↑f x ^ 2 - rho 0 * ↑f x ^ 2 - RR (x i) * ↑f x ^ 2 + U 1 (x i) * ↑f x ^ 2) + ∑ i ∈ range nk, R2 i x * ↑f x ^ 2 + (8 * rho 0 - cst) * ↑f x ^ 2 ≤ ∑ i, (WW (x i) * ↑f x ^ 2 + ∑ i_1 < i, (∑ i_2 ∈ range nk, Jk i_2 (x i_1) (x i)) * ↑f x ^ 2)
    simp only [U,R2,show ∀ y, RR y=∑ k ∈ range nk, Rk k y from fun _ => rfl,show cst=∑ k ∈ range nk, Ck k from rfl,WW,sum_range_succ _ 1,sum_range_one,sum_add_distrib,sum_sub_distrib,← sum_mul,scm,sum_const,card_univ,Fintype.card_fin]; apply le_of_eq; ring
  --> e : (∑ i, (((∫ (x : Cf), U 0 (x i) * ↑f x ^ 2) - rho 0 * 1 - ∫ (x : Cf), RR (x i) * ↑f x ^ 2) + ∫ (x : Cf), U 1 (x i) * ↑f x ^ 2) + ∑ i ∈ range nk, ∫ (x : Cf), R2 i x * ↑f x ^ 2) + (8 * rho 0 - cst) * 1 ≤ ∑ i, ((∫ (x : Cf), WW (x i) * ↑f x ^ 2) + ∑ i_1 < i, ∫ (x : Cf), (∑ i_2 ∈ range nk, Jk i_2 (x i_1) (x i)) * ↑f x ^ 2)
  simp only [AE,sIio,Fin.sum_univ_eight,Fin.reduceLT,if_true,if_false] at e c0 c1 c2 L ⊢
  rw [show (0.0:ℝ)=0 by norm_num,show (1.0:ℝ)=1 by norm_num] at c2; rw [show (7.0:ℝ)=7 by norm_num] at c0; rw [show (2.0:ℝ)=2 by norm_num] at c1
  linarith only [e,c0,c1,c2,L]

end Pf
end
noncomputable section
open MeasureTheory Finset Real Function
set_option maxHeartbeats 1000000 set_option maxRecDepth 10000 namespace Pf
open Numerics
lemma Bd.pr {ι} (s : Finset ι) {f : ι → Cf → ℝ} (h : ∀ i, Bd (f i)) : Bd fun x => ∏ i ∈ s, f i x := …  -- left out, as it's much like another proof
lemma cvg {a b : ℝ × Cf → ℝ} {W f g : Cf → ℝ} (w : Bd W) (A : Bd a) (B : Bd b) (p : Continuous a) (q : Continuous b) (F : f ∈ D Cf) (G : g ∈ D Cf) : Continuous fun t => ∫ x, W x*(a (t,x)*f x+b (t,x)*g x)^2 := by
  obtain ⟨m,c,w⟩ := w; obtain ⟨_,d,A⟩ := A; obtain ⟨_,e,B⟩ := B; have := F.1.1; have := G.1.1
  --> m : Measurable W;  c : ℝ;  w : ∀ (x : Cf), ‖W x‖ ≤ c;  left✝¹ : Measurable a;  d : ℝ
  --> A : ∀ (x : ℝ × Cf), ‖a x‖ ≤ d;  left✝ : Measurable b;  e : ℝ;  B : ∀ (x : ℝ × Cf), ‖b x‖ ≤ e
  --> this✝ : Measurable f;  this : Measurable g
  refine continuous_of_dominated (bound:=fun x => c*(2*(d^2*f x^2+e^2*g x^2))) (fun t => Measurable.aestronglyMeasurable (by fun_prop)) (fun t => .of_forall fun x => ?_) (((((isq F).const_mul _).add ((isq G).const_mul _)).const_mul _).const_mul _) (.of_forall fun x => by fun_prop)
  --> t : ℝ;  x : Cf
  --> ⊢ ‖W x * (a (t, x) * f x + b (t, x) * g x) ^ 2‖ ≤ c * (2 * (d ^ 2 * f x ^ 2 + e ^ 2 * g x ^ 2))
  rw [norm_mul]; refine mul_le_mul (w x) ?_ (norm_nonneg _) ((norm_nonneg _).trans (w x))
  --> ⊢ ‖(a (t, x) * f x + b (t, x) * g x) ^ 2‖ ≤ 2 * (d ^ 2 * f x ^ 2 + e ^ 2 * g x ^ 2)
  rw [norm_of_nonneg (sq_nonneg _)]; refine add_sq_le.trans ?_
  --> ⊢ 2 * ((a (t, x) * f x) ^ 2 + (b (t, x) * g x) ^ 2) ≤ 2 * (d ^ 2 * f x ^ 2 + e ^ 2 * g x ^ 2)
  rw [mul_pow,mul_pow,← sq_abs (a _),← sq_abs (b _)]; gcongr; /-> ⊢ |a (t, x)| ≤ d -/ exacts [A _,B _]
def chi (x : Cf) := smoothTransition (1-∑ i, ‖x i‖^2)
lemma chiC : ContDiff ℝ (⊤:ℕ∞) chi := smoothTransition.contDiff.comp (contDiff_const.sub (.sum fun i _ => (contDiff_apply ℝ Space i).norm_sq ℝ))
lemma chiS : HasCompactSupport chi := .intro (isCompact_closedBall 0 1) fun x h => smoothTransition.zero_of_nonpos (by
  --> ⊢ 1 - ∑ i, ‖x i‖ ^ 2 ≤ 0
  contrapose! h; rw [mem_closedBall_zero_iff,pi_norm_le_iff_of_nonneg zero_le_one]; intro i
  --> h : 0 < 1 - ∑ i, ‖x i‖ ^ 2;  i : Fin 8  ⊢ ‖x i‖ ≤ 1
  nlinarith [single_le_sum (fun i _ => sq_nonneg ‖x i‖) (mem_univ i)])
def QQ (W f : Cf → ℝ) := 0.500056*∑ i, TK f i+∫ x, W x*f x^2
lemma cut {W f : Cf → ℝ} (w : Bd W) (c : ContDiff ℝ (⊤:ℕ∞) f) (F : f ∈ D Cf) (G : ∀ i d, (fun x => fderiv ℝ f x (Pi.single i (ev d))) ∈ D Cf) (n : QQ W f<0) : ∃ t : ℝ, t≠0 ∧ QQ W (fun x => chi (t • x)*f x)<0 := by
  have B {g : Cf → ℝ} (a : Continuous g) (b : HasCompactSupport g) : Bd fun p : ℝ × Cf => g (sin p.1 • p.2) := Bd.comp ⟨a.measurable,b.exists_bound_of_continuous a⟩ (by fun_prop)
  have c0 := chiC.continuous
  --> c0 : Continuous chi
  have c1 (v) : Continuous fun x => fderiv ℝ chi x v := (chiC.continuous_fderiv (by simp)).clm_apply continuous_const
  have S : Bd fun p : ℝ × Cf => sin p.1 := ⟨by fun_prop,1,fun _ => abs_sin_le_one _⟩
  have B1 (v) := S.mul (B (c1 v) (chiS.fderiv_apply ℝ v))
  --> B1 : ∀ (v : Cf), Bd fun x => sin x.1 * (fderiv ℝ chi (sin x.1 • x.2)) v
  have e (t : ℝ) (x v) : fderiv ℝ (fun x => chi (t • x)*f x) x v=chi (t • x)*fderiv ℝ f x v+t*fderiv ℝ chi (t • x) v*f x := by
    have : HasFDerivAt (fun x => chi (t • x)*f x) _ x := ((chiC.differentiable (by simp) _).hasFDerivAt.comp x ((hasFDerivAt_id (𝕜:=ℝ) x).const_smul t)).mul (c.differentiable (by simp) x).hasFDerivAt
    --> this : HasFDerivAt (fun x => chi (t • x) * f x) ((chi ∘ (t • id)) x • fderiv ℝ f x + f x • fderiv ℝ chi ((t • id) x) ∘SL (t • ContinuousLinearMap.id ℝ Cf)) x
    rw [this.fderiv]; simp; /-> ⊢ f x * (t * (fderiv ℝ chi (t • x)) v) = t * (fderiv ℝ chi (t • x)) v * f x -/ ring
  have k : Continuous fun t => QQ W fun x => chi (sin t • x)*f x := by
    refine (continuous_const.mul (continuous_finset_sum _ fun i _ => ?_)).add (by simpa using cvg w (B c0 chiS) (.const 0) (by fun_prop) continuous_const F F)
    --> i : Fin 8;  x✝ : i ∈ univ  ⊢ Continuous fun t => TK (fun x => chi (sin t • x) * f x) i
    refine (continuous_finset_sum univ fun d _ => cvg (.const 1) (B c0 chiS) (B1 (Pi.single i (ev d))) (by fun_prop) (.mul (by fun_prop) ((c1 _).comp (by fun_prop))) (G i d) F).congr fun t => ?_
    --> t : ℝ
    --> ⊢ ∑ i_1, ∫ (x : Cf), 1 * (chi (sin (t, x).1 • (t, x).2) * (fderiv ℝ f x) (Pi.single i (ev i_1)) + sin (t, x).1 * (fderiv ℝ chi (sin (t, x).1 • (t, x).2)) (Pi.single i (ev i_1)) * f x) ^ 2 = …
    simp only [TK,e,one_mul]; rw [integral_finset_sum]
    --> ⊢ ∀ i_1 ∈ univ, Integrable (fun x => (chi (sin t • x) * … + sin t * (fderiv ℝ chi (sin t • x)) (Pi.single i (ev i_1)) * f x) ^ 2) volume
    intro d _
    --> d : Fin 3;  a✝ : d ∈ univ
    --> ⊢ Integrable (fun x => (chi (sin t • x) * (fderiv ℝ f x) (Pi.single i (ev d)) + sin t * (fderiv ℝ chi (sin t • x)) (Pi.single i (ev d)) * f x) ^ 2) volume
    have m : Measurable fun x : Cf => (t,x) := measurable_prodMk_left
    have a := (B c0 chiS).comp m
    --> a : Bd fun x => chi (sin (t, x).1 • (t, x).2)
    have b := (B1 (Pi.single i (ev d))).comp m
    --> b : Bd fun x => sin (t, x).1 * (fderiv ℝ chi (sin (t, x).1 • (t, x).2)) (Pi.single i (ev d))
    dsimp only at a b
    --> a : Bd fun x => chi (sin t • x)
    --> b : Bd fun x => sin t * (fderiv ℝ chi (sin t • x)) (Pi.single i (ev d))
    have z := isq ((D Cf).add_mem (Dmul a (G i d)) (Dmul b F))
    --> z : Integrable (fun x => ((fun x => chi (sin t • x) * (fderiv ℝ f x) (Pi.single i (ev d))) + fun x => sin t * (fderiv ℝ chi (sin t • x)) (Pi.single i (ev d)) * f x) x ^ 2) volume
    simpa only [Pi.add_apply] using z
  have := (k.tendsto 0).eventually_lt_const (u:=0) (by simpa [chi] using n)
  --> this : ∀ᶠ (a : ℝ) in nhds 0, (QQ W fun x => chi (sin a • x) * f x) < 0
  obtain ⟨t,a,b⟩ := ((this.filter_mono nhdsWithin_le_nhds).and (Ioo_mem_nhdsGT pi_pos)).exists
  --> t : ℝ;  a : (QQ W fun x => chi (sin t • x) * f x) < 0;  b : 0 < t ∧ t < π
  exact ⟨_,(sin_pos_of_mem_Ioo b).ne',a⟩
variable [Fact Facts]
def Sg (u : ℕ → Space → ℝ) (i : Fin 8) (x : Cf) := ∑ m ∈ range 2, ∑ σ : Pm, wt σ*(u (oc m (σ i)) (x i)*∏ l ∈ univ.erase i, orb (oc m (σ l)) (x l))
lemma Sge (i) : Sg orb i=Psi := by ext x; /-> x : Cf  ⊢ Sg orb i x = Psi x -/ simp only [Sg,Psi,Sl,← mul_prod_erase univ _ (mem_univ i)]
lemma SgD {u : ℕ → Space → ℝ} (h : ∀ k, u k ∈ D Space) (i) : Sg u i ∈ D Cf := ⟨.rs fun m _ => .sum fun σ _ => (Bd.const _).mul (((h _).1.comp (measurable_pi_apply i)).mul (.pr _ fun l => (orH _).2.1.1.comp (measurable_pi_apply l))),(HI.rs fun m _ => HI.sum univ fun (σ : Pm) _ => (HI.p1 (fun l => hi0 (orH (oc m (σ l))).2.1.2) i (hi0 (h (oc m (σ i))).2)).mul (wt σ)).1⟩
lemma PsC : ContDiff ℝ (⊤:ℕ∞) Psi := .sum fun m _ => .sum fun σ _ => contDiff_const.mul (contDiff_prod fun i _ => (orH _).1.comp (contDiff_apply ℝ Space i))
lemma Psd (i d x) : fderiv ℝ Psi x (Pi.single i (ev d))=Sg (fun k => pd d (orb k)) i x := by
  refine fdl (PsC.differentiable (by simp) x) ?_
  --> ⊢ HasDerivAt (fun t => Psi (x + t • Pi.single i (ev d))) (Sg (fun k => pd d (orb k)) i x) 0
  rw [← Sge i]; refine .fun_sum fun m _ => .fun_sum fun σ _ => .const_mul _ ?_
  --> m : ℕ;  x✝¹ : m ∈ range 2;  σ : Pm;  x✝ : σ ∈ univ
  --> ⊢ HasDerivAt (fun t => orb (oc m ↑(σ i)) ((x + t • Pi.single i (ev d)) i) * ∏ l ∈ univ.erase i, orb (oc m ↑(σ l)) ((x + t • Pi.single i (ev d)) l)) ((fun k => pd d (orb k)) (oc m ↑(σ i)) (x i) * ∏ l ∈ univ.erase i, orb (oc m ↑(σ l)) (x l)) 0
  refine (HasDerivAt.mul_const ((Hdf (orH (oc m (σ i))) (x i)).hasFDerivAt.hasLineDerivAt (ev d)) _).congr_of_eventuallyEq (.of_forall fun t => ?_)
  --> t : ℝ  ⊢ … t = (fun y => orb (oc m ↑(σ i)) (x i + y • ev d) * …) t
  dsimp only; congr 1; simp; /-> ⊢ ∏ l ∈ univ.erase i, orb (oc m ↑(σ l)) ((x + t • Pi.single i (ev d)) l) = ∏ l ∈ univ.erase i, orb (oc m ↑(σ l)) (x l) -/ exact prod_congr rfl fun l h => by simp [ne_of_mem_erase h]
lemma HI.sq2 {K : Cf → ℝ} {f : ℕ → Cf → ℝ} {v : ℕ → ℕ → ℝ} (h : ∀ m<2, ∀ t<2, HI (fun x => K x*(f m x*f t x)) (v m t)) : HI (fun x => K x*(∑ m ∈ range 2, f m x)^2) (∑ m ∈ range 2, ∑ t ∈ range 2, v m t) := (HI.rs fun m a => HI.rs (h m a)).cg (fun x => by rw [sq,sum_mul_sum]; simp only [mul_sum]) rfl
lemma PsN : HI (fun x => Psi x^2) (NN*2) := by
  refine (HI.sq2 fun m a t b => (HI.pp (K:=fun _ => 1) (f:=fun σ x => ∏ l, orb (oc m (σ l)) (x l)) (g:=fun σ x => ∏ l, orb (oc t (σ l)) (x l)) fun σ τ => (HI.pn fun l => orth (ocl m a (σ l)) (ocl t b (τ l))).cg (fun x => by rw [one_mul,prod_mul_distrib]) rfl).cg (g:=fun x => 1*(Sl orb m x*Sl orb t x)) (fun _ => rfl) (sc0 a b)).cg (fun x => one_mul _) ?_
  --> ⊢ ∑ m ∈ range 2, ∑ t ∈ range 2, NN * de m t = NN * 2
  simp [sum_range_succ,dee]; /-> ⊢ NN + NN = NN * 2 -/ ring
lemma Ps1 (u : ℕ → Space → ℝ) (h : ∀ k, u k ∈ D Space) {K} (B : Bd K) : ∑ i, ∫ x : Cf, K (x i)*Sg u i x^2 = NN*∑ m ∈ range 2, ∑ i : Fin 8, ∫ y, K y*(u (oc m i) y*u (oc m i) y) := by
  let A (k l) := ∫ y, K y*(u k y*u l y)
  let F (i m) (σ : Pm) (x : Cf) := u (oc m (σ i)) (x i)*∏ l ∈ univ.erase i, orb (oc m (σ l)) (x l)
  have I (k l) : HI (fun y => K y*(u k y*u l y)) (A k l) := hi0 (B.int (Dmul (h k).1 (h l)).2)
  have e (i) := (HI.sq2 fun m a t b => HI.pp (K:=fun x => K (x i)) (f:=F i m) (g:=F i t) fun σ τ => (HI.p1 (fun l => orth (ocl m a (σ l)) (ocl t b (τ l))) i (I (oc m (σ i)) (oc t (τ i)))).cg (fun x => by simp only [F,prod_mul_distrib]; ring) rfl).2
  --> e : ∀ (i : Fin 8), ∫ (x : Cf), (fun x => K (x i) * (∑ m ∈ range 2, ∑ σ, wt σ * F i m σ x) ^ 2) x = ∑ m ∈ range 2, ∑ t ∈ range 2, ∑ σ, wt σ * ∑ τ, wt τ * (A (oc m ↑(σ i)) (oc t ↑(τ i)) * ∏ d ∈ univ.erase i, de (oc m ↑(σ d)) (oc t ↑(τ d)))
  refine (sum_congr rfl fun i _ => e i).trans ?_
  --> ⊢ ∑ i, ∑ m ∈ range 2, ∑ t ∈ range 2, ∑ σ, wt σ * ∑ τ, wt τ * (A (oc m ↑(σ i)) (oc t ↑(τ i)) * ∏ d ∈ univ.erase i, de (oc m ↑(σ d)) (oc t ↑(τ d))) = …
  rw [scm,mul_sum]; refine rc fun m a => ?_
  --> m : ℕ;  a : m < 2  ⊢ ∑ i, … = NN * …
  rw [scm,rc fun t b => sc1 a b A]; /-> ⊢ ∑ i ∈ range 2, NN * (de m i * ∑ i_1, A (oc m ↑i_1) (oc i ↑i_1)) = … -/ simp only [dee,ite_mul,mul_ite,zero_mul,mul_zero,one_mul,sum_ite_eq,mem_range,a,if_true,A]
lemma KEB (i j) : Bd fun x : Cf => KE (x j) (x i) := by simpa [KE,GS,gs] using (GSB eap ec 0).comp (k:=fun x : Cf => x i-x j) (by fun_prop)
lemma OEs (a b c d) : OE a b c d=OE c d a b := by
  rw [← (OEe a b c d).2,← (OEe c d a b).2]; simp only [← integral_const_mul]
  --> ⊢ ∫ (x : Space) (a_1 : Space), orb a x * orb b x * (KE x a_1 * (orb c a_1 * orb d a_1)) = ∫ (x : Space) (a_1 : Space), orb c x * orb d x * (KE x a_1 * (orb a a_1 * orb b a_1))
  have B : Bd fun p : Space × Space => KE p.1 p.2 := by simpa [KE,GS,gs] using (GSB eap ec 0).comp (k:=fun p : Space × Space => p.2-p.1) (by fun_prop)
  have I (a b) := (Dmul (orH a).2.1.1 (orH b).2.1).2
  --> I : ∀ (a b : ℕ), Integrable (fun x => orb a x * orb b x) volume
  rw [integral_integral_swap]
  --> ⊢ ∫ (y : Space) (x : Space), orb a x * orb b x * (KE x y * (orb c y * orb d y)) = …
  · congr 1; ext x; congr 1; ext y; simp only [KE,GS,gsy _ x y]; /-> x y : Space  ⊢ orb a y * orb b y * ((∑ i ∈ range ne, ec i * gs (ea i) y x) * (orb c x * orb d x)) = orb c x * orb d x * ((∑ i ∈ range ne, ec i * gs (ea i) y x) * (orb a y * orb b y)) -/ ring
  --> ⊢ Integrable (uncurry fun x a_1 => …) (volume.prod volume)
  · exact (B.int ((I a b).mul_prod (I c d))).congr (.of_forall fun p => by simp only [uncurry]; /-> p : Space × Space  ⊢ KE p.1 p.2 * (orb a p.1 * orb b p.1 * (orb c p.2 * orb d p.2)) = orb a p.1 * orb b p.1 * (KE p.1 p.2 * (orb c p.2 * orb d p.2)) -/ ring)
lemma OEt (a b c d) : OE a b c d=OE b a c d := by rw [← (OEe a b c d).2,← (OEe b a c d).2]; congr 1; ext x; /-> x : Space  ⊢ (fun x => orb a x * orb b x * ∫ (y : Space), KE x y * (orb c y * orb d y)) x = (fun x => orb b x * orb a x * ∫ (y : Space), KE x y * (orb c y * orb d y)) x -/ ring
lemma Ps2 : ∑ i, ∑ j ∈ Iio i, ∫ x : Cf, KE (x j) (x i)*Psi x^2 = NN*∑ m ∈ range 2, ∑ t ∈ range 2, ∑ i ∈ range 8, ∑ j ∈ range 8, if j < i ∧ (m=t ∨ i=7 ∧ j=2) then Numerics.pair m t i j else 0 := by
  have hf (f : Fin 8 → Fin 8 → ℝ) (h : ∀ i j, f i j=f j i) : ∑ i, ∑ j ∈ univ.erase i, f i j=2*∑ i, ∑ j ∈ Iio i, f i j := by
    simp only [sum_erase_eq_sub (mem_univ _),sIio,Fin.sum_univ_eight,Fin.reduceLT,if_true,if_false]; simp only [h]; ring
  have e (i j) (n : j ∈ univ.erase i) := (HI.sq2 (f:=Sl orb) fun m a t b => HI.pp (K:=fun x => KE (x j) (x i)) (f:=fun σ x => ∏ l, orb (oc m (σ l)) (x l)) (g:=fun σ x => ∏ l, orb (oc t (σ l)) (x l)) fun σ τ => (HI.p2 (fun l => orth (ocl m a (σ l)) (ocl t b (τ l))) (ne_of_mem_erase n) KE (KEB i j) (OEe _ _ _ _)).cg (fun x => by rw [prod_mul_distrib]) rfl).2
  --> e : ∀ (i j : Fin 8), j ∈ univ.erase i → ∫ (x : Cf), (fun x => KE (x j) (x i) * (∑ m ∈ range 2, Sl orb m x) ^ 2) x = ∑ m ∈ range 2, ∑ t ∈ range 2, ∑ σ, wt σ * ∑ τ, wt τ * (OE (oc m ↑(σ j)) (oc t ↑(τ j)) (oc m ↑(σ i)) (oc t ↑(τ i)) * ∏ d ∈ (univ.erase i).erase j, de (oc m ↑(σ d)) (oc t ↑(τ d)))
  have := sum_congr (s₁:=univ) rfl fun i _ => sum_congr rfl (e i)
  --> this : ∑ i, ∑ x ∈ univ.erase i, ∫ (x_1 : Cf), (fun x_2 => KE (x_2 x) (x_2 i) * (∑ m ∈ range 2, Sl orb m x_2) ^ 2) x_1 = ∑ i, ∑ x ∈ univ.erase i, ∑ m ∈ range 2, ∑ t ∈ range 2, ∑ σ, wt σ * ∑ τ, wt τ * (OE (oc m ↑(σ x)) (oc t ↑(τ x)) (oc m ↑(σ i)) (oc t ↑(τ i)) * ∏ d ∈ (univ.erase i).erase x, de (oc m ↑(σ d)) (oc t ↑(τ d)))
  rw [hf _ fun i j => by congr 1; ext x; simp only [KE,GS,gsy _ (x i) (x j)]] at this
  --> this : 2 * ∑ i, ∑ j < i, ∫ (x : Cf), (fun x => KE (x j) (x i) * (∑ m ∈ range 2, Sl orb m x) ^ 2) x = …
  refine mul_left_cancel₀ two_ne_zero (this.trans ?_)
  --> ⊢ ∑ i, ∑ x ∈ univ.erase i, ∑ m ∈ range 2, ∑ t ∈ range 2, ∑ σ, wt σ * ∑ τ, wt τ * (OE (oc m ↑(σ x)) (oc t ↑(τ x)) (oc m ↑(σ i)) (oc t ↑(τ i)) * ∏ d ∈ (univ.erase i).erase x, de (oc m ↑(σ d)) (oc t ↑(τ d))) = 2 * (NN * …)
  simp only [scm,mul_sum (range 2)]; refine rc fun m a => rc fun t b => ?_
  --> m : ℕ;  a : m < 2;  t : ℕ;  b : t < 2
  --> ⊢ ∑ i, ∑ i_1 ∈ univ.erase i, ∑ σ, wt σ * ∑ τ, wt τ * (OE (oc m ↑(σ i_1)) (oc t ↑(τ i_1)) (oc m ↑(σ i)) (oc t ↑(τ i)) * ∏ d ∈ (univ.erase i).erase i_1, de (oc m ↑(σ d)) (oc t ↑(τ d))) = 2 * (NN * …)
  rw [sc2 a b,hf,mul_left_comm]
  --> ⊢ 2 * (NN * ∑ i, ∑ j < i, (if m = t ∨ i = 7 ∧ j = 2 ∨ j = 7 ∧ i = 2 then 1 else 0) * (OE (oc m ↑j) (oc t ↑j) (oc m ↑i) (oc t ↑i) - if ↑i < 5 ↔ ↑j < 5 then OE (oc m ↑j) (oc t ↑i) (oc m ↑i) (oc t ↑j) else 0)) = …
  · congr 2; rw [sum_range]; refine sum_congr rfl fun i _ => ?_
    --> i : Fin 8;  x✝ : i ∈ univ
    --> ⊢ … = ∑ j ∈ range 8, if j < ↑i ∧ (m = t ∨ ↑i = 7 ∧ j = 2) then pair m t (↑i) j else 0
    rw [sIio,sum_range]; refine sum_congr rfl fun j _ => ?_
    --> j : Fin 8;  x✝ : j ∈ univ
    --> ⊢ (if j < i then … else 0) = if ↑j < ↑i ∧ (m = t ∨ ↑i = 7 ∧ ↑j = 2) then pair m t ↑i ↑j else 0
    rw [Numerics.pair,OEs (oc m j) (oc t j)]; clear this e hf; /-> ⊢ (if j < i then … * (OE (oc m ↑i) (oc t ↑i) (oc m ↑j) (oc t ↑j) - …) else 0) = if ↑j < ↑i ∧ (m = t ∨ ↑i = 7 ∧ ↑j = 2) then OE (oc m ↑i) (oc t ↑i) (oc m ↑j) (oc t ↑j) - if ↑i < 5 ∨ 5 ≤ ↑j then OE (oc m ↑j) (oc t ↑i) (oc m ↑i) (oc t ↑j) else 0 else 0 -/ split_ifs <;> first | omega | ring
  --> ⊢ ∀ (i j : Fin 8), (if m = t ∨ i = 7 ∧ j = 2 ∨ j = 7 ∧ i = 2 then 1 else 0) * (OE (oc m ↑j) (oc t ↑j) (oc m ↑i) (oc t ↑i) - if ↑i < 5 ↔ ↑j < 5 then OE (oc m ↑j) (oc t ↑i) (oc m ↑i) (oc t ↑j) else 0) = (if m = t ∨ j = 7 ∧ i = 2 ∨ i = 7 ∧ j = 2 then 1 else 0) * (OE (oc m ↑i) (oc t ↑i) (oc m ↑j) (oc t ↑j) - if ↑j < 5 ↔ ↑i < 5 then OE (oc m ↑i) (oc t ↑j) (oc m ↑j) (oc t ↑i) else 0)
  · intro i j; rw [OEs (oc m j) (oc t j),OEs (oc m j) (oc t i)]; /-> i j : Fin 8  ⊢ … * (… - if ↑i < 5 ↔ ↑j < 5 then … else 0) = (if m = t ∨ j = 7 ∧ i = 2 ∨ i = 7 ∧ j = 2 then 1 else 0) * (OE (oc m ↑i) (oc t ↑i) (oc m ↑j) (oc t ↑j) - if ↑j < 5 ↔ ↑i < 5 then OE (oc m ↑i) (oc t ↑j) (oc m ↑j) (oc t ↑i) else 0) -/ simp only [or_comm (a:=i=7 ∧ j=2),Iff.comm (a:=i.val<5)]
lemma alw (c t : ℝ) : states.Allowed fun x => c*(chi (t • x)*Psi x) := by
  have p (x : Cf) (σ : Pm) : chi (t • (x∘σ))=chi (t • x) := by unfold chi; congr 2; /-> ⊢ ∑ i, ‖(t • x ∘ ⇑σ) i‖ ^ 2 = ∑ i, ‖(t • x) i‖ ^ 2 -/ exact Equiv.sum_comp σ fun i => ‖t • x i‖^2
  have r (g : Space → Space) (h : ∀ x, g x 2=x 2) (k : ∀ x y, g x 0*g y 0+g x 1*g y 1=x 0*y 0+x 1*y 1) (x : Cf) : chi (t • (g∘x))*Psi (g∘x)=chi (t • x)*Psi x := by
    have e (y) : ‖g y‖^2=‖y‖^2 := by
      have a := nsq (g y) 0; have b := nsq y 0; simp [Fin.sum_univ_three,h] at a b; /-> a : ‖g y‖ ^ 2 = (g y).ofLp 0 ^ 2 + (g y).ofLp 1 ^ 2 + y.ofLp 2 ^ 2;  b : ‖y‖ ^ 2 = y.ofLp 0 ^ 2 + y.ofLp 1 ^ 2 + y.ofLp 2 ^ 2 -/ linarith [k y y]
    rw [PsiR g h k]; /-> ⊢ chi (t • g ∘ x) * Psi x = chi (t • x) * Psi x -/ simp [chi,norm_smul,mul_pow,e]
  have q (θ) := r (rotateAboutZ θ) (fun _ => rfl) fun x y => by simp [rotateAboutZ]; /-> θ : ℝ;  x y : Space  ⊢ (cos θ * x.ofLp 0 - sin θ * x.ofLp 1) * (cos θ * y.ofLp 0 - sin θ * y.ofLp 1) + (sin θ * x.ofLp 0 + cos θ * x.ofLp 1) * (sin θ * y.ofLp 0 + cos θ * y.ofLp 1) = x.ofLp 0 * y.ofLp 0 + x.ofLp 1 * y.ofLp 1 -/ linear_combination (x 0*y 0+x 1*y 1)*sin_sq_add_cos_sq θ
  --> q : ∀ (θ : ℝ) (x : Cf), chi (t • rotateAboutZ θ ∘ x) * Psi (rotateAboutZ θ ∘ x) = chi (t • x) * Psi x
  refine ⟨fun i j a b x => ?_,fun j a x => ?_,fun θ x => ?_,fun x => ?_⟩
  --> i j : Fin 8;  a : i ≠ j;  b : ↑i < 5 ↔ ↑j < 5;  x : Fin 8 → Space
  --> ⊢ (fun x => c * (chi (t • x) * Psi x)) (x ∘ ⇑(Equiv.swap i j)) = -(fun x => c * (chi (t • x) * Psi x)) x
  · simp only [p,Psie,SlP _ _ i j a b x]; /-> ⊢ c * (chi (t • x) * (-Sl orb 0 x + -Sl orb 1 x)) = -(c * (chi (t • x) * (Sl orb 0 x + Sl orb 1 x))) -/ ring
  --> j : Fin 8;  a : 5 ≤ ↑j;  x : Fin 8 → Space
  --> ⊢ (fun x => c * (chi (t • x) * Psi x)) x = ∑ i with ↑i < 5, (fun x => c * (chi (t • x) * Psi x)) (x ∘ ⇑(Equiv.swap i j))
  · simp only [p,Psie,← mul_sum,sum_add_distrib,← SlS _ _ j a x]
  --> θ : ℝ;  x : Fin 8 → Space
  --> ⊢ (fun x => c * (chi (t • x) * Psi x)) (rotateAboutZ θ ∘ x) + (fun x => c * (chi (t • x) * Psi x)) (rotateAboutZ (-θ) ∘ x) = 2 * cos (↑0 * θ) * (fun x => c * (chi (t • x) * Psi x)) x
  · simp only [q]; simp; /-> ⊢ c * (chi (t • x) * Psi x) + c * (chi (t • x) * Psi x) = 2 * (c * (chi (t • x) * Psi x)) -/ ring
  --> x : Fin 8 → Space
  --> ⊢ (fun x => c * (chi (t • x) * Psi x)) ((fun r => !₂[r.ofLp 0, -r.ofLp 1, r.ofLp 2]) ∘ x) = 1 * (fun x => c * (chi (t • x) * Psi x)) x
  · dsimp only; /-> ⊢ c * (chi (t • … ∘ x) * Psi ((fun r => !₂[r.ofLp 0, -r.ofLp 1, r.ofLp 2]) ∘ x)) = 1 * (c * (chi (t • x) * Psi x)) -/ rw [r (fun r => !₂[r 0, -r 1, r 2]) (fun _ => rfl) (by simp),one_mul]
def WU (x : Cf) := ∑ i, ∑ j ∈ Iio i, KE (x j) (x i)-7*∑ i, GS nn nc na (ps 0) (x i)-2*∑ i, GS nn nc na (ps 1) (x i)+(14/2.874+56.226673)
lemma nap' : ∀ i<nn, 0≤na i := f0.2.2.2.2.2.2.2.2
lemma WUe {f} (h : f ∈ D Cf) : ∫ x, WU x*f x^2 = (∑ i, ∑ j ∈ Iio i, ∫ x : Cf, KE (x j) (x i)*f x^2)-7*(∑ i, ∫ x : Cf, GS nn nc na (ps 0) (x i)*f x^2)-2*(∑ i, ∫ x : Cf, GS nn nc na (ps 1) (x i)*f x^2)+(14/2.874+56.226673)*∫ x, f x^2 := by
  have I (l) := HI.sum univ fun (i : Fin 8) _ => hi0 (((GSB nap' nc (ps l)).comp (measurable_pi_apply i)).int (isq h))
  --> I : ∀ (l : ℕ), HI (fun x => ∑ i, GS nn nc na (ps l) (x i) * f x ^ 2) (∑ i, ∫ (x : Cf), GS nn nc na (ps l) (x i) * f x ^ 2)
  refine (((((HI.sum univ fun i _ => HI.sum (Iio i) fun j _ => hi0 ((KEB i j).int (isq h))).sub ((I 0).mul 7)).sub ((I 1).mul 2)).add ((hi0 (isq h)).mul _)).cg (fun x => ?_) rfl).2
  --> x : Cf
  --> ⊢ ∑ i, ∑ i_1 < i, KE (x i_1) (x i) * f x ^ 2 - 7 * ∑ i, GS nn nc na (ps 0) (x i) * f x ^ 2 - 2 * ∑ i, GS nn nc na (ps 1) (x i) * f x ^ 2 + (14 / 2.874 + 56.226673) * f x ^ 2 = WU x * f x ^ 2
  simp only [WU,← sum_mul]; /-> ⊢ (∑ i, ∑ i_1 < i, KE (x i_1) (x i)) * f x ^ 2 - 7 * ((∑ i, GS nn nc na (ps 0) (x i)) * f x ^ 2) - 2 * ((∑ i, GS nn nc na (ps 1) (x i)) * f x ^ 2) + (14 / 2.874 + 56.226673) * f x ^ 2 = (∑ i, ∑ j < i, KE (x j) (x i) - 7 * ∑ i, GS nn nc na (ps 0) (x i) - 2 * ∑ i, GS nn nc na (ps 1) (x i) + (14 / 2.874 + 56.226673)) * f x ^ 2 -/ ring
lemma PsD : Psi ∈ D Cf := Sge 0 ▸ SgD (fun k => (orH k).2.1) 0
lemma PsQ : QQ WU Psi<0 := by
  have v (l) := Ps1 orb (fun k => (orH k).2.1) (GSB nap' nc (ps l))
  --> v : ∀ (l : ℕ), ∑ i, ∫ (x : Cf), GS nn nc na (ps l) (x i) * Sg orb i x ^ 2 = NN * ∑ m ∈ range 2, ∑ i, ∫ (y : Space), GS nn nc na (ps l) y * (orb (oc m ↑i) y * orb (oc m ↑i) y)
  simp only [Sge,← mul_assoc,(OVe _ _).2] at v
  --> v : ∀ (l : ℕ), ∑ x, ∫ (x_1 : Cf), GS nn nc na (ps l) (x_1 x) * Psi x_1 ^ 2 = NN * ∑ x ∈ range 2, ∑ x_1, OV (oc x ↑x_1) l
  have t (d) := Ps1 (fun k => pd d (orb k)) (fun k => (orH k).2.2 _) (.const 1)
  --> t : ∀ (d : Fin 3), ∑ i, ∫ (x : Cf), 1 * Sg (fun k => pd d (orb k)) i x ^ 2 = NN * ∑ m ∈ range 2, ∑ i, ∫ (y : Space), 1 * (pd d (orb (oc m ↑i)) y * pd d (orb (oc m ↑i)) y)
  simp only [one_mul] at t
  --> t : ∀ (d : Fin 3), ∑ x, ∫ (x_1 : Cf), Sg (fun k => pd d (orb k)) x x_1 ^ 2 = NN * ∑ x ∈ range 2, ∑ x_1, ∫ (y : Space), pd d (orb (oc x ↑x_1)) y * pd d (orb (oc x ↑x_1)) y
  have e (i) : TK Psi i=∑ d, ∫ x, Sg (fun k => pd d (orb k)) i x^2 := by
    simp only [TK,Psd]; /-> ⊢ ∫ (x : Cf), ∑ x_1, Sg (fun k => pd x_1 (orb k)) i x ^ 2 = ∑ d, ∫ (x : Cf), Sg (fun k => pd d (orb k)) i x ^ 2 -/ exact integral_finset_sum _ fun d _ => isq (SgD (fun k => (orH k).2.2 _) i)
  have k : ∑ i, TK Psi i=NN*∑ m ∈ range 2, ∑ i : Fin 8, OT (oc m i) := by
    simp only [e]; rw [sum_comm]; simp only [t,← mul_sum,← OTe]; rw [sum_comm]; congr 1; /-> ⊢ ∑ y ∈ range 2, ∑ x, ∑ x_1, ∫ (y_1 : Space), pd x (orb (oc y ↑x_1)) y_1 * pd x (orb (oc y ↑x_1)) y_1 = ∑ x ∈ range 2, ∑ x_1, ∑ d, ∫ (x_2 : Space), pd d (orb (oc x ↑x_1)) x_2 * pd d (orb (oc x ↑x_1)) x_2 -/ exact rc fun _ _ => sum_comm
  have u := mul_lt_mul_of_pos_left fU NNp
  --> u : NN * (14 / 2.874 + (∑ m ∈ range 2, ∑ i ∈ range 8, (0.500056 * OT (oc m i) - 7 * OV (oc m i) 0 - 2 * OV (oc m i) 1) + ∑ m ∈ range 2, ∑ t ∈ range 2, ∑ i ∈ range 8, ∑ j ∈ range 8, if j < i ∧ (m = t ∨ i = 7 ∧ j = 2) then pair m t i j else 0) / 2) < NN * -56.226673
  rw [QQ,WUe PsD,Ps2,v,v,k,PsN.2]; simp only [sum_sub_distrib,← mul_sum,sum_range (n:=8)] at u ⊢; linear_combination 2*u
lemma upper : ∃ f, states.IsState f ∧ states.energy f < -56.226673+1e-6 := by
  obtain ⟨t,a,b⟩ := cut (W:=WU) ((((Bd.sum fun i _ => .sum fun j _ => KEB i j).sub ((Bd.const _).mul (GSB nap' _ _).S)).sub ((Bd.const _).mul (GSB nap' _ _).S)).add (.const _)) PsC PsD (fun i d => by simp only [Psd]; exact SgD (fun k => (orH k).2.2 _) i) PsQ
  --> t : ℝ;  a : t ≠ 0;  b : (QQ WU fun x => chi (t • x) * Psi x) < 0
  set g := fun x => chi (t • x)*Psi x
  have h : ContDiff ℝ (⊤:ℕ∞) g := (chiC.comp (contDiff_const_smul t)).mul PsC
  have k : HasCompactSupport g := (chiS.comp_smul a).mul_right
  have p : 0<∫ x, g x^2 := by
    obtain ⟨x,e⟩ : ∃ x, g x≠0 := by by_contra! e; rw [funext e] at b; /-> b : (QQ WU fun x => 0) < 0;  e : ∀ (x : Cf), g x = 0  ⊢ False -/ simp [QQ,TK] at b
    exact integral_pos_of_integrable_nonneg_nonzero (x:=x) (h.continuous.pow 2) (isq (Hcs h k).2.1) (fun _ => sq_nonneg _) (pow_ne_zero 2 e)
  obtain ⟨c,e⟩ : ∃ c : ℝ, c^2=(∫ x, g x^2)⁻¹ := ⟨_,sq_sqrt (by positivity)⟩
  have s : states.IsState fun x => c*g x := ⟨contDiff_const.mul h,k.mul_left,alw c t,by simp only [mul_pow,integral_const_mul,e,inv_mul_cancel₀ p.ne']⟩
  have q : QQ WU (fun x => c*g x)<0 := by
    have := mul_neg_of_pos_of_neg (e ▸ inv_pos.2 p : 0<c^2) b
    --> this : c ^ 2 * QQ WU g < 0
    simp only [QQ,TK,fderiv_const_mul (h.differentiable (by simp) _),ContinuousLinearMap.smul_apply,smul_eq_mul,mul_pow,mul_left_comm (WU _),← mul_sum,integral_const_mul] at this ⊢; /-> this : c ^ 2 * ((0.500056 * ∑ i, ∫ (x : Cf), ∑ d, (fderiv ℝ g x) (Pi.single i (ev d)) ^ 2) + ∫ (x : Cf), WU x * g x ^ 2) < 0  ⊢ 0.500056 * (c ^ 2 * ∑ i, ∫ (a : Cf), ∑ i_1, (fderiv ℝ g a) (Pi.single i (ev i_1)) ^ 2) + c ^ 2 * ∫ (a : Cf), WU a * g a ^ 2 < 0 -/ linarith
  generalize (fun x => c*g x)=f at s q
  --> f : Cf → ℝ;  s : states.IsState f;  q : QQ WU f < 0
  refine ⟨f,s,?_⟩; rw [ene s]; obtain ⟨h,k,_,n⟩ := s
  --> h : ContDiff ℝ (↑⊤) f;  k : HasCompactSupport f;  left✝ : states.Allowed f
  --> n : ∫ (x : Fin 8 → Space), f x ^ 2 = 1
  --> ⊢ ∑ i, (((1 / 2 * TK f i + ∑ j < i, ∫ (x : Fin 8 → Space), 1 / ‖x i - x j‖ * f x ^ 2) - 7 * ∫ (x : Fin 8 → Space), 1 / ‖x i - ps 0‖ * f x ^ 2) - 2 * ∫ (x : Fin 8 → Space), 1 / ‖x i - ps 1‖ * f x ^ 2) + 14 / 2.874 * 1 < -56.226673 + 1e-6
  have d := (Hcs h k).2.1
  --> d : f ∈ D (Fin 8 → Space)
  rw [QQ,WUe d,n] at q
  --> q : 0.500056 * ∑ i, TK f i + ((((∑ i, ∑ j < i, ∫ (x : Cf), KE (x j) (x i) * f x ^ 2) - 7 * ∑ i, ∫ (x : Cf), GS nn nc na (ps 0) (x i) * f x ^ 2) - 2 * ∑ i, ∫ (x : Cf), GS nn nc na (ps 1) (x i) * f x ^ 2) + (14 / 2.874 + 56.226673) * 1) < 0
  have c0 (l) := sum_nonneg (s:=univ) fun i _ => coulB h k i (fun _ => ps l) measurable_const (fun _ _ => rfl) (a:=1.0) (d:=0.0) (W:=fun x => 1e-9-GS nn nc na (ps l) (x i)) (by norm_num) (((HI.mul ⟨isq d,n⟩ 1e-9).sub (hi0 (((GSB nap' nc (ps l)).comp (measurable_pi_apply i)).int (isq d)))).cg (fun _ => by ring) rfl) fun x q => by
    --> l : ℕ;  i : Fin 8;  x✝ : i ∈ univ;  x : Cf;  q : 0 < ‖x i - ps l‖
    --> ⊢ 0 ≤ 1e-9 - GS nn nc na (ps l) (x i) + (1.0 / ‖x i - ps l‖ + 0.0 / ‖x i - ps l‖ ^ 2)
    have := ((Ps.one (c:=1e-9) le_rfl).add (Ps.sum fun k h => Ps.one (c:= -nc k) (nap' k h))).rad 2000000 1.0 0.0 (by norm_num) fr26 _ _ q
    --> this : 0 ≤ (fun c a => c * gs a (ps l) (x i)) 1e-9 0 + ∑ i_1 ∈ range nn, (fun c a => c * gs a (ps l) (x i)) (-nc i_1) (na i_1) + (1.0 / ‖x i - ps l‖ + 0.0 / ‖x i - ps l‖ ^ 2)
    simp only [neg_mul,sum_neg_distrib,gz] at this; simp only [GS]; /-> this : 0 ≤ 1e-9 * 1 + -∑ x_1 ∈ range nn, nc x_1 * gs (na x_1) (ps l) (x i) + …  ⊢ 0 ≤ 1e-9 - ∑ i_1 ∈ range nn, nc i_1 * gs (na i_1) (ps l) (x i) + (1.0 / ‖x i - ps l‖ + 0.0 / ‖x i - ps l‖ ^ 2) -/ linarith only [this]
  --> c0 : ∀ (l : ℕ), 0 ≤ ∑ i, (((1e-9 * 1 - ∫ (x : Fin 8 → Space), GS nn nc na (ps l) (x i) * f x ^ 2) + 1.0 * ∫ (x : Cf), 1 / ‖x i - ps l‖ * f x ^ 2) + 4 * 0.0 * TK f i)
  have c2 := sum_nonneg (s:=univ) fun i _ => sum_nonneg (s:=Iio i) fun j m => coulB h k i (fun x => x j) (measurable_pi_apply j) (fun x y => update_of_ne (mem_Iio.1 m).ne _ _) (a:= -1.0) (d:=0.000002) (by norm_num) (hi0 ((KEB i j).int (isq d))) fun x q => (Ps.sum fun k h => Ps.one (c:=ec k) (eap k h)).rad 1000000 (-1.0) 0.000002 (by norm_num) fr25 _ _ q
  --> c2 : 0 ≤ ∑ i, ∑ i_1 < i, (((∫ (x : Cf), KE (x i_1) (x i) * f x ^ 2) + -1.0 * ∫ (x : Cf), 1 / ‖x i - x i_1‖ * f x ^ 2) + 4 * 2e-6 * TK f i)
  have z (i) : 0≤TK f i := by unfold TK; /-> ⊢ 0 ≤ ∫ (x : Cf), ∑ d, (fderiv ℝ f x) (Pi.single i (ev d)) ^ 2 -/ positivity
  simp only [sIio,Fin.sum_univ_eight,Fin.reduceLT,if_true,if_false,show (0.0:ℝ)=0 by norm_num,show (1.0:ℝ)=1 by norm_num] at q c0 c2 ⊢
  linarith only [q,c0 0,c0 1,c2,z 0,z 1,z 2,z 3,z 4,z 5,z 6]
lemma fin : Claim (-61.046973) ∧ quantity < -56.226673+1e-6 := by
  obtain ⟨f,s,e⟩ := upper
  --> f : (Fin 8 → Space) → ℝ;  s : states.IsState f;  e : states.energy f < -56.226673 + 1e-6
  have l : ∀ e ∈ states.energy '' {f | states.IsState f}, -61.046973≤e := by rintro _ ⟨f,s,rfl⟩; /-> s✝ : states.IsState f✝;  e : states.energy f✝ < -56.226673 + 1e-6;  s : f ∈ {f | states.IsState f}  ⊢ -61.046973 ≤ states.energy f -/ exact lower s
  exact ⟨le_csInf ⟨_,f,s,rfl⟩ l,(csInf_le ⟨_,l⟩ ⟨f,s,rfl⟩).trans_lt e⟩

end Pf
end
theorem main : Facts → Claim (-61.046973) ∧ ¬Claim (-56.226672) := by
  intro h
  --> h : Facts
  haveI : Fact Facts := ⟨h⟩
  exact ⟨Pf.fin.1, not_le.2 (Pf.fin.2.trans_le (by norm_num))⟩
```
